# C₂²⁺: point density: bounds proved in Lean

## Problem

I want rigorous lower and upper bounds on the electron density at a point in the ground state of C₂²⁺ with its nuclei 2.548 bohr apart. That is the density of the electrons of both spins at the point (0, 0, 0), in bohr⁻³. The Hamiltonian is the nonrelativistic Coulomb one, with fixed point nuclei, whose positions the Lean file below gives in bohr. If the lowest level is degenerate, I want the least value over its real wave functions.

## Result

The exact value is between 0 and 3.2398.

## The claim in Lean 4

```lean
import Mathlib

open MeasureTheory

abbrev Space := EuclideanSpace ℝ (Fin 3)

/-- `N` quantum particles: their masses, their potential energy, and a condition on their wave function. -/
structure Particles (N : ℕ) where
  mass : Fin N → ℝ
  potential : (Fin N → Space) → ℝ
  Allowed : ((Fin N → Space) → ℝ) → Prop

def Particles.IsState {N : ℕ} (S : Particles N) (ψ : (Fin N → Space) → ℝ) : Prop :=
  ContDiff ℝ (⊤ : ℕ∞) ψ ∧ HasCompactSupport ψ ∧ S.Allowed ψ ∧ ∫ x, ψ x ^ 2 = 1

noncomputable def kinetic {N : ℕ} (mass : Fin N → ℝ) (ψ : (Fin N → Space) → ℝ)
    (x : Fin N → Space) : ℝ :=
  ∑ i, ∑ k, fderiv ℝ ψ x (Pi.single i (EuclideanSpace.single k 1)) ^ 2 / (2 * mass i)

noncomputable def Particles.energy {N : ℕ} (S : Particles N) (ψ : (Fin N → Space) → ℝ) : ℝ :=
  ∫ x, (kinetic S.mass ψ x + S.potential x * ψ x ^ 2)

noncomputable def Particles.groundEnergy {N : ℕ} (S : Particles N) : ℝ :=
  sInf (S.energy '' {ψ | S.IsState ψ})

/-- The Pauli principle for electrons, of which the first `up` have spin up and the rest spin down. -/
def Pauli {N : ℕ} (up : ℕ) (ψ : (Fin N → Space) → ℝ) : Prop :=
  ∀ i j : Fin N, i ≠ j → (i.val < up ↔ j.val < up) → ∀ x, ψ (x ∘ Equiv.swap i j) = -ψ x

/-- The Coulomb energy of electrons at `x`, among nuclei given as (charge, position). -/
noncomputable def coulomb {N : ℕ} (nuclei : List (ℝ × Space)) (x : Fin N → Space) : ℝ :=
  ∑ i, ((∑ j ∈ Finset.Iio i, 1 / ‖x i - x j‖) - (nuclei.map fun n => n.1 / ‖x i - n.2‖).sum)

/-- The Coulomb repulsion of the nuclei, with each pair counted once. -/
noncomputable def nuclearRepulsion : List (ℝ × Space) → ℝ
  | [] => 0
  | n :: rest => (rest.map fun m => n.1 * m.1 / ‖n.2 - m.2‖).sum + nuclearRepulsion rest

/-- `N` electrons, `up` of them with spin up, among fixed nuclei. -/
noncomputable def molecule (N up : ℕ) (nuclei : List (ℝ × Space)) : Particles N where
  mass _ := 1
  potential x := coulomb nuclei x + nuclearRepulsion nuclei
  Allowed := Pauli up

/-- The same particles, with a further condition on their wave function. -/
def Particles.restrict {N : ℕ} (S : Particles N) (P : ((Fin N → Space) → ℝ) → Prop) : Particles N :=
  { S with Allowed := fun ψ => S.Allowed ψ ∧ P ψ }

/-- The same particles, with `V` added to their potential energy. -/
def Particles.perturb {N : ℕ} (S : Particles N) (V : (Fin N → Space) → ℝ) : Particles N :=
  { S with potential := fun x => S.potential x + V x }

/-- The energy levels, by the min-max principle. They are counted from 0, with multiplicity. -/
noncomputable def Particles.level {N : ℕ} (S : Particles N) (k : ℕ) : ℝ :=
  sInf {E | ∃ ψ : Fin (k + 1) → (Fin N → Space) → ℝ, ∀ c : Fin (k + 1) → ℝ, ∑ a, c a ^ 2 = 1 →
    S.IsState (∑ a, c a • ψ a) ∧ S.energy (∑ a, c a • ψ a) ≤ E}

noncomputable def mean {N : ℕ} (f ψ : (Fin N → Space) → ℝ) : ℝ :=
  ∫ x, f x * ψ x ^ 2

/-- The value of `A` in the ground state, or its least value if there are several: the lower limit of
`A ψ` as the energy of `ψ` tends to the lowest. -/
noncomputable def Particles.groundValue {N : ℕ} (S : Particles N) (A : ((Fin N → Space) → ℝ) → ℝ) : ℝ :=
  sSup {a | ∃ ε > 0, ∀ ψ, S.IsState ψ → S.energy ψ ≤ S.groundEnergy + ε → a ≤ A ψ}

/-- The ground state's mean of a singular function, given as the limit of `f a` as `a` falls to 0. -/
noncomputable def Particles.singularMean {N : ℕ} (S : Particles N)
    (f : ℝ → (Fin N → Space) → ℝ) : ℝ :=
  Filter.liminf (fun a => S.groundValue (mean (f a))) (nhdsWithin 0 (Set.Ioi 0))

/-- As `a` falls to 0, `spike a ‖y‖` tends to Dirac's delta function in three dimensions. -/
noncomputable def spike (a r : ℝ) : ℝ :=
  3 * a ^ 2 / (4 * Real.pi * Real.sqrt (r ^ 2 + a ^ 2) ^ 5)

noncomputable def nuclei : List (ℝ × Space) :=
  [(6, !₂[0, 0, -1.274]), (6, !₂[0, 0, 1.274])]

noncomputable def quantity : ℝ :=
  (molecule 10 5 nuclei).singularMean fun a x => ∑ i, spike a ‖x i - !₂[0, 0, 0]‖

def Claim (bound : ℝ) : Prop :=
  bound ≤ quantity
```

## Numerical facts

These assertions were checked in ball arithmetic. The proof assumes them, as the proposition `Facts` about exact real numbers, with their definitions in the namespace `Numerics`. A body of `...` stands for an array in the certificate.

```python
bits=64
@table(9)
def cA(k:Nat)->Real: return 2.442 if k==0 else -5.761 if k==1 else -17.096 if k==2 else 0 if k==3 else -34.688 if k==4 else 0 if k==5 else 0 if k==6 else 0 if k==7 else 0 if k==8 else real(0)
@table(9)
def cG(k:Nat)->Real: return 1.995 if k==0 else -1.191 if k==1 else -2.524 if k==2 else 0 if k==3 else -0.013 if k==4 else 0 if k==5 else 0 if k==6 else 0 if k==7 else -3.603 if k==8 else real(0)
@table(9)
def cB(k:Nat)->Real: return -5.749 if k==0 else 13.173 if k==1 else -11.208 if k==2 else 0 if k==3 else 0 if k==4 else 0 if k==5 else 0 if k==6 else 0 if k==7 else 0 if k==8 else real(0)
@table(9)
def cA1(k:Nat)->Real: return -5.761 if k==0 else -34.192 if k==1 else 0 if k==2 else -138.752 if k==3 else 0 if k==4 else 0 if k==5 else 0 if k==6 else 0 if k==7 else 0 if k==8 else real(0)
@table(9)
def cG1(k:Nat)->Real: return -1.191 if k==0 else -5.048 if k==1 else 0 if k==2 else -0.052 if k==3 else 0 if k==4 else 0 if k==5 else 0 if k==6 else -28.824 if k==7 else 0 if k==8 else real(0)
@table(9)
def cW(k:Nat)->Real: return 5.99971975 if k==0 else -134.8095505 if k==1 else -242.658794 if k==2 else -131.022595 if k==3 else -3113.7575405 if k==4 else 1061.533032 if k==5 else -5653.405216 if k==6 else 0 if k==7 else 0 if k==8 else real(0)
@table(9)
def cY(k:Nat)->Real: return -0.25 if k==0 else -1.44025 if k==1 else -11.4225 if k==2 else 6.5865 if k==3 else -40.292 if k==4 else 0 if k==5 else 0 if k==6 else 0 if k==7 else 0 if k==8 else real(0)
def nP()->Nat: ...
def gw(i0:Nat)->Real: ...
def gc(i0:Nat,i1:Nat)->Real: ...
def raw(i0:Nat,i1:Nat)->Real: ...
def nB()->Nat: ...
def bn(i0:Nat)->Nat: ...
def bc(i0:Nat,i1:Nat)->Real: ...
def bz(i0:Nat,i1:Nat)->Real: ...
def bs(i0:Nat,i1:Nat)->Real: ...
def box(i0:Nat,i1:Nat)->Real: ...
def th(i0:Nat)->Real: ...
def pad(i0:Nat)->Real: ...
def uc(i0:Nat,i1:Nat)->Real: ...
def mu()->Real: ...
def tt()->Real: ...

def gau(s:Real,d:Real)->Real: return exp(-d/s)/sqrt(pi*s)**3
def KK(s:Real,d:Real)->Real: return 2/sqrt(pi*s)*boys(0,d/s)
assert all(0<gw(p) for p in range(nP()))
def dd(p:Nat,q:Nat)->Real: return sum((gc(p,k)-gc(q,k))**2 for k in range(3))
@table(nP(),nP())
def ov(p:Nat,q:Nat)->Real: return gau(gw(p)+gw(q),dd(p,q))
@table(nP(),nP())
def pw(p:Nat,q:Nat)->Real: return gw(p)*gw(q)/(gw(p)+gw(q))
@table(nP(),nP(),3)
def pc(p:Nat,q:Nat,k:Nat)->Real: return (gw(q)*gc(p,k)+gw(p)*gc(q,k))/(gw(p)+gw(q))
def att(p:Nat,q:Nat,z:Real)->Real: return ov(p,q)*KK(pw(p,q),pc(p,q,0)**2+pc(p,q,1)**2+(pc(p,q,2)-z)**2)
@table(nP(),nP())
def hc(p:Nat,q:Nat)->Real: return ov(p,q)*(3/(gw(p)+gw(q))-2*dd(p,q)/(gw(p)+gw(q))**2)-6*att(p,q,-1.274)-6*att(p,q,1.274)
def KS(s:Real,d:Real)->Real: return KK(s,d) if d<0.0000123457 else erf(sqrt(d)/sqrt(s))/sqrt(d)
@table(nP(),nP(),nP(),nP())
def eri(p:Nat,q:Nat,r:Nat,s:Nat)->Real: return ov(p,q)*ov(r,s)*KS(pw(p,q)+pw(r,s),sum((pc(p,q,k)-pc(r,s,k))**2 for k in range(3)))
@table(10,nP())
def co(a:Nat,p:Nat)->Real: return raw(a,p)-sum((sum(co(b,r)*raw(a,s)*ov(r,s) for r in range(nP()) for s in range(nP()))/sum(co(b,r)*co(b,s)*ov(r,s) for r in range(nP()) for s in range(nP())) if b//5==a//5 else 0)*co(b,p) for b in range(a))
@table(10)
def nr(a:Nat)->Real: return sum(co(a,r)*co(a,s)*ov(r,s) for r in range(nP()) for s in range(nP()))
assert all(0<nr(a) for a in range(10))
@table(10,nP())
def cn(a:Nat,p:Nat)->Real: return co(a,p)/sqrt(nr(a))
def two(a:Nat,b:Nat,c:Nat,d:Nat)->Real: return sum(cn(a,p)*cn(b,q)*sum(cn(c,r)*cn(d,s)*eri(p,q,r,s) for r in range(nP()) for s in range(nP())) for p in range(nP()) for q in range(nP()))
EU=sum(cn(a,p)*cn(a,q)*hc(p,q) for a in range(10) for p in range(nP()) for q in range(nP()))+sum((two(a,a,b,b)-(two(a,b,b,a) if a//5==b//5 else 0) if b<a else 0) for a in range(10) for b in range(10))
def ml(x:Real,lo:Real,hi:Real)->Real: return min(x*lo,x*hi)
def al(yl:Real,yh:Real)->Real: return max(0,max(yl,-yh))
def ah(yl:Real,yh:Real)->Real: return max(-yl,yh)
def Jl(xl:Real,xh:Real,yl:Real,yh:Real)->Real: return 3.246152*(xl**2-ah(yl,yh)**2)
def Jh(xl:Real,xh:Real,yl:Real,yh:Real)->Real: return 3.246152*(xh**2-al(yl,yh)**2)
def pl(xl:Real,xh:Real,yl:Real,yh:Real)->Real: return 1.274*sqrt((xl**2-1)*(1-ah(yl,yh)**2))
def ph(xl:Real,xh:Real,yl:Real,yh:Real)->Real: return 1.274*sqrt((xh**2-1)*(1-al(yl,yh)**2))
def zl(xl:Real,xh:Real,yl:Real,yh:Real)->Real: return 1.274*ml(yl,xl,xh)
def zh(xl:Real,xh:Real,yl:Real,yh:Real)->Real: return -1.274*ml(-yh,xl,xh)
def wl(xl:Real,xh:Real,yl:Real,yh:Real)->Real: return 1.274*xl*al(yl,yh)
def wh(xl:Real,xh:Real,yl:Real,yh:Real)->Real: return 1.274*xh*ah(yl,yh)
def rl(xl:Real,xh:Real,yl:Real,yh:Real)->Real: return 1.274*sqrt(xl**2+al(yl,yh)**2-1)
def rh(xl:Real,xh:Real,yl:Real,yh:Real)->Real: return 1.274*sqrt(xh**2+ah(yl,yh)**2-1)
def Cc(xl:Real,xh:Real,yl:Real,yh:Real)->Real: return 1/(xh**2-1)+1/(1-al(yl,yh)**2)
def om(r:Real,s:Real,z:Real)->Real: return max(0,min(0.500+5.550*r**2,2.660-2.890*s-0.000*z**2))
def oh(xl:Real,xh:Real,yl:Real,yh:Real)->Real: return om(rh(xl,xh,yl,yh),rl(xl,xh,yl,yh),wl(xl,xh,yl,yh))
@table(256)
def sig(k:Nat)->Real: return exp(real(k)/8-6)
@table(256)
def slf(k:Nat)->Real: return 1/sqrt(pi*(sig(k)+sig(k)))
def d2(z:Real,x:Real,y:Real)->Real: return 1.623076*(x*x+y*y-1)+z*(z-2.548*x*y)
@table(65537)
def node(k:Nat)->Real: return exp(real(k)/2048)-1
@table(65537)
def tabK(k:Nat)->Real: return KK(1,node(k))
def look(u:Real,n:Nat,k:Nat,w:Nat)->Nat: return k+1 if n==0 else look(u,n-1,k+w if node(k+w)<u else k,w//2)
def KE(s:Real,d:Real)->Real:
    u=d/s
    k=look(u,16,0,32768)
    return tabK(k) if u<=node(k) else 0
@table(nB()+1,256,50)
def wq(b:Nat,k:Nat,n:Nat)->Real: return bc(b,n)/sqrt(sig(k)+bs(b,n))
def scl(b:Nat,k:Nat,xl:Real,xh:Real,yl:Real,yh:Real)->Real:
    ul=1.623076*(xl*xl-1)
    uh=1.623076*(xh*xh-1)
    vl=1.623076*yl
    vh=1.623076*yh
    tl=2.548*xl
    tu=2.548*xh
    def half(p:Real)->Real: return max(yl*(vl-p),yh*(vh-p))
    return sum(wq(b,k,n)*KE(sig(k)+bs(b,n),max(ul+half(tl*bz(b,n)),uh+half(tu*bz(b,n)))+bz(b,n)*bz(b,n)) for n in range(bn(b)))-slf(k)
assert all(0<bc(b,n) and 0<bs(b,n) for b in range(nB()+1) for n in range(bn(b)))
def CB(b:Nat)->Real: return sum(bc(b,n)*bc(b,k)*KK(bs(b,n)+bs(b,k),(bz(b,n)-bz(b,k))**2) for n in range(bn(b)) for k in range(bn(b)))/2
def UU(b:Nat,p:Real,z:Real)->Real: return uc(b,0)+uc(b,1)*p+uc(b,2)*z
def Ul(b:Nat,xl:Real,xh:Real,yl:Real,yh:Real)->Real: return min(10,uc(b,0)+ml(uc(b,1),pl(xl,xh,yl,yh),ph(xl,xh,yl,yh))+ml(uc(b,2),wl(xl,xh,yl,yh),wh(xl,xh,yl,yh))) if b<nB() and box(b,0)<=pl(xl,xh,yl,yh) and ph(xl,xh,yl,yh)<=box(b,1) and box(b,2)<=wl(xl,xh,yl,yh) and wh(xl,xh,yl,yh)<=box(b,3) else -20
def AM(sc:Real,u:Real,xl:Real,xh:Real,yl:Real,yh:Real)->Real:
    lo=rl(xl,xh,yl,yh)
    hi=rh(xl,xh,yl,yh)+0.000001
    jl=Jl(xl,xh,yl,yh)
    jh=Jh(xl,xh,yl,yh)
    Pl=exp(sum(ml(cA(k),lo**k,hi**k) for k in range(9)))
    Ph=exp(-sum(ml(-cA(k),lo**k,hi**k) for k in range(9)))
    el=exp(sum(ml(cG(k),lo**k,hi**k) for k in range(9)))
    eh=exp(-sum(ml(-cG(k),lo**k,hi**k) for k in range(9)))
    g1=eh*max(-sum(ml(cG1(k),lo**k,hi**k) for k in range(9)),-sum(ml(-cG1(k),lo**k,hi**k) for k in range(9)))
    N=ml(ml(sum(ml(cW(k),lo**k,hi**k) for k in range(9))+u,jl,jh)-30.576*xh,Pl,Ph)
    m=min(tt(),sqrt((Pl/hi+((1+el)**2-1))*om(lo,rh(xl,xh,yl,yh),wh(xl,xh,yl,yh))))
    rest=ml(u,(1+el)**2-1,(1+eh)**2-1)-g1**2/2+sc+(2*tt()*m-m**2)-mu()
    return ml((ml(N,1/hi,1/lo) if 0.00001<lo else N/hi)+ml(rest,jl,jh),1/(1+eh)**2,1/(1+el)**2)-30.576*xh if 0.00001<lo or 0<N else -100000
def kp(t:Real,m:Nat)->Real: return t if m==0 else -(t/(2*(1-t))) if m==1 else 0
def AC(base:Real,j:Real,t:Real,k:Real,p:Real,z:Real,p0:Real,p1:Real,z0:Real,z1:Real)->Real: return base+j*(1.5*t+t**3*(p*p0*k-((p+p1)**2+max((z-z0)**2,(z-z1)**2))/2))
def rc()->Nat: ...
def cxn()->Nat: ...
def cxK()->Nat: ...
def cxL()->Real: ...
def cx(i0:Nat)->Real: ...
def cxe(i0:Nat,i1:Nat)->Real: ...
def cxd(i0:Nat)->Real: ...
def cxA(i0:Nat)->Real: ...
def cxB(i0:Nat)->Real: ...

cxN=cxn()*rc()
@table(cxN)
def cxh(i:Nat)->Real: return cx(i+1)-cx(i)
assert cx(0)==1 and cx(cxN)==1000 and 0<cxN and 0<cxL() and cxA(0)==0 and cxA(cxN)==0 and all(cx(i)<cx(i+1) and 0<=cxA(i) and cxA(i)+cxB(i)**2<=abs(cx(i)**2-1) for i in range(cxN+1)) and all((cxL()+1)*cxh(i)**2<=(cxB(i)+cxB(i+1))**2 for i in range(cxN)) and psd(cxK(),lambda k,l:(real(1) if k==l else 0)-sum(cxh(i)*(cxe(k,i//rc())*cxe(l,i//rc())) for i in range(cxN))) and psd(cxN,lambda i,j:(2*cxA(i)/(cx(i+1)-cx(i-1))+2*cxA(i+1)/(cx(i+1+1)-cx(i))-cxL()*cxh(i) if i==j else 0)-(2*(2*cxA(j)/(cx(j+1)-cx(j-1))) if i+1==j else 0)+sum(cxd(k)*(cxh(i)*cxe(k,i//rc()))*(cxh(j)*cxe(k,j//rc())) for k in range(cxK())))
def cyn()->Nat: ...
def cyK()->Nat: ...
def cyL()->Real: ...
def cy(i0:Nat)->Real: ...
def cye(i0:Nat,i1:Nat)->Real: ...
def cyd(i0:Nat)->Real: ...
def cyA(i0:Nat)->Real: ...
def cyB(i0:Nat)->Real: ...

cyN=cyn()*rc()
@table(cyN)
def cyh(i:Nat)->Real: return cy(i+1)-cy(i)
assert cy(0)==-1 and cy(cyN)==1 and 0<cyN and 0<cyL() and cyA(0)==0 and cyA(cyN)==0 and all(cy(i)<cy(i+1) and 0<=cyA(i) and cyA(i)+cyB(i)**2<=abs(cy(i)**2-1) for i in range(cyN+1)) and all((cyL()+1)*cyh(i)**2<=(cyB(i)+cyB(i+1))**2 for i in range(cyN)) and psd(cyK(),lambda k,l:(real(1) if k==l else 0)-sum(cyh(i)*(cye(k,i//rc())*cye(l,i//rc())) for i in range(cyN))) and psd(cyN,lambda i,j:(2*cyA(i)/(cy(i+1)-cy(i-1))+2*cyA(i+1)/(cy(i+1+1)-cy(i))-cyL()*cyh(i) if i==j else 0)-(2*(2*cyA(j)/(cy(j+1)-cy(j-1))) if i+1==j else 0)+sum(cyd(k)*(cyh(i)*cye(k,i//rc()))*(cyh(j)*cye(k,j//rc())) for k in range(cyK())))
cK=cxK()*cyK()
assert all(cxd(k)<=cyL() and cxe(k,0)==0 for k in range(cxK()))
@table(cK)
def cD(a:Nat)->Real: return max(cxd(a//cyK())+cyd(a%cyK())-cyL(),2)
@table(cxN,cyN)
def cCc(i:Nat,j:Nat)->Real: return Cc(cx(i),cx(i+1),cy(j),cy(j+1))
def csg(i0:Nat,i1:Nat,i2:Nat)->Nat: ...
def cta(i0:Nat,i1:Nat,i2:Nat)->Nat: ...
def cnY(i0:Nat,i1:Nat,i2:Nat,i3:Nat)->Nat: ...
def cYY(i0:Nat,i1:Nat,i2:Nat,i3:Nat,i4:Nat,i5:Nat)->Real: ...
@table(cxN,cyN)
def cJl(i:Nat,j:Nat)->Real: return Jl(cx(i),cx(i+1),cy(j),cy(j+1))
@table(cxN,cyN)
def cJh(i:Nat,j:Nat)->Real: return Jh(cx(i),cx(i+1),cy(j),cy(j+1))
@table(cxN,cyN)
def cpl(i:Nat,j:Nat)->Real: return pl(cx(i),cx(i+1),cy(j),cy(j+1))
@table(cxN,cyN)
def cph(i:Nat,j:Nat)->Real: return ph(cx(i),cx(i+1),cy(j),cy(j+1))
@table(cxN,cyN)
def czl(i:Nat,j:Nat)->Real: return zl(cx(i),cx(i+1),cy(j),cy(j+1))
@table(cxN,cyN)
def czh(i:Nat,j:Nat)->Real: return zh(cx(i),cx(i+1),cy(j),cy(j+1))
@table(cxN,cyN)
def coh(i:Nat,j:Nat)->Real: return oh(cx(i),cx(i+1),cy(j),cy(j+1))
@table(nB(),cxN,cyN)
def cbase(b:Nat,i:Nat,j:Nat)->Real: return ml(scl(b,csg(b,i//4,j//4)%256,cx(i),cx(i+1),cy(j),cy(j+1))+0.01-coh(i,j)/th(b),cJl(i,j),cJh(i,j))-30.576*cx(i+1)
def tau(b:Nat,i:Nat,j:Nat)->Real: return real(cta(b,i//8,j//8)%256)/256
@table(nB(),cxN//4,cyN//4)
def ctg(b:Nat,i:Nat,j:Nat)->Real: return min(60,abs(1/sqrt(((box(b,0)+box(b,1))/2+cph(4*i+2,4*j+2))**2-(box(b,0)+box(b,1))*cph(4*i+2,4*j+2)*tau(b,4*i,4*j)+((box(b,2)+box(b,3))/2-czl(4*i+2,4*j+2))**2+pad(b))))
def cV(b:Nat,u:Nat,v:Nat,m:Nat,i:Nat,j:Nat)->Real: return cxL()+real(m)**2*cCc(i,j)+AC(cbase(b,i,j),cJl(i,j)/th(b),ctg(b,i//4,j//4),kp(tau(b,i,j),m),box(b,u),box(b,2+v),cpl(i,j),cph(i,j),czl(i,j),czh(i,j))
def chw(i:Nat,j:Nat)->Real: return 0 if i==0 else 1/cJl(i,j)
@table(cxn(),cyn())
def cH0(i:Nat,j:Nat)->Real: return sum(cxh(i*rc()+s)*cyh(j*rc()+t)*chw(i*rc()+s,j*rc()+t) for s in range(rc()) for t in range(rc()))
@table(cyK(),cyK(),cxn())
def cH1(l:Nat,ll:Nat,i:Nat)->Real: return sum(cye(l,j)*cye(ll,j)*cH0(i,j) for j in range(cyn())) if l<=ll else 0
@table(cyK(),cyK(),cxK(),cxK())
def cH2(l:Nat,ll:Nat,k:Nat,kk:Nat)->Real: return sum(cxe(k,i)*cxe(kk,i)*cH1(l,ll,i) for i in range(cxn())) if l<=ll and k<=kk else 0
def cH(a:Nat,c:Nat)->Real: return cH2(min(a%cyK(),c%cyK()),max(a%cyK(),c%cyK()),min(a//cyK(),c//cyK()),max(a//cyK(),c//cyK()))
@table(nB(),2,2,3,cxn(),cyn())
def cS0(b:Nat,u:Nat,v:Nat,m:Nat,i:Nat,j:Nat)->Real: return sum(cxh(i*rc()+s)*cyh(j*rc()+t)*(1/cV(b,u,v,m,i*rc()+s,j*rc()+t)) for s in range(rc()) for t in range(rc()))
@table(nB(),2,2,3,cyK(),cyK(),cxn())
def cS1(b:Nat,u:Nat,v:Nat,m:Nat,l:Nat,ll:Nat,i:Nat)->Real: return sum(cye(l,j)*cye(ll,j)*cS0(b,u,v,m,i,j) for j in range(cyn())) if l<=ll else 0
@table(nB(),2,2,3,cyK(),cyK(),cxK(),cxK())
def cS2(b:Nat,u:Nat,v:Nat,m:Nat,l:Nat,ll:Nat,k:Nat,kk:Nat)->Real: return sum(cxe(k,i)*cxe(kk,i)*cS1(b,u,v,m,l,ll,i) for i in range(cxn())) if l<=ll and k<=kk else 0
def cS(b:Nat,u:Nat,v:Nat,m:Nat,a:Nat,c:Nat)->Real: return cS2(b,u,v,m,min(a%cyK(),c%cyK()),max(a%cyK(),c%cyK()),min(a//cyK(),c//cyK()),max(a//cyK(),c//cyK()))
@table(nB(),2,2,3,8,cK)
def cGY(b:Nat,u:Nat,v:Nat,m:Nat,k:Nat,a:Nat)->Real: return sum(cS(b,u,v,m,a,c)*cYY(b,u,v,m,k,c) for c in range(cK)) if k<cnY(b,u,v,m,) else 0
def cGN(b:Nat,u:Nat,v:Nat,m:Nat,a:Nat,c:Nat)->Real: return cS(b,u,v,m,a,c)*cD(c)-sum(cGY(b,u,v,m,k,a)*cYY(b,u,v,m,k,c) for k in range(cnY(b,u,v,m,)))
@table(nB(),2,2,3,8,cK)
def cYG(b:Nat,u:Nat,v:Nat,m:Nat,k:Nat,a:Nat)->Real: return sum(cYY(b,u,v,m,k,c)*cGN(b,u,v,m,c,a) for c in range(cK)) if k<cnY(b,u,v,m,) else 0
assert all(all(0<cV(b,u,v,m,i,j) for i in range(cxN) for j in range(cyN)) and psd(cK,lambda a,c:(cD(a) if a==c else 0)-sum(cYY(b,u,v,m,k,a)*cYY(b,u,v,m,k,c) for k in range(cnY(b,u,v,m,)))-(cD(a)*cGN(b,u,v,m,a,c)-sum(cYY(b,u,v,m,k,a)*cYG(b,u,v,m,k,c) for k in range(cnY(b,u,v,m,))))) for b in range(nB()) for u in range(2) for v in range(2) for m in range(3))
def ctr(b:Nat,u:Nat,v:Nat,m:Nat,)->Real: return sum(cYY(b,u,v,m,k,a)*cH(a,c)*cYY(b,u,v,m,k,c) for k in range(cnY(b,u,v,m,)) for a in range(cK) for c in range(cK))
def rm()->Nat: ...
def mxn()->Nat: ...
def mxK()->Nat: ...
def mxL()->Real: ...
def mx(i0:Nat)->Real: ...
def mxe(i0:Nat,i1:Nat)->Real: ...
def mxd(i0:Nat)->Real: ...
def mxA(i0:Nat)->Real: ...
def mxB(i0:Nat)->Real: ...

mxN=mxn()*rm()
@table(mxN)
def mxh(i:Nat)->Real: return mx(i+1)-mx(i)
assert mx(0)==1 and mx(mxN)==1000 and 0<mxN and 0<mxL() and mxA(0)==0 and mxA(mxN)==0 and all(mx(i)<mx(i+1) and 0<=mxA(i) and mxA(i)+mxB(i)**2<=abs(mx(i)**2-1) for i in range(mxN+1)) and all((mxL()+1)*mxh(i)**2<=(mxB(i)+mxB(i+1))**2 for i in range(mxN)) and psd(mxK(),lambda k,l:(real(1) if k==l else 0)-sum(mxh(i)*(mxe(k,i//rm())*mxe(l,i//rm())) for i in range(mxN))) and psd(mxN,lambda i,j:(2*mxA(i)/(mx(i+1)-mx(i-1))+2*mxA(i+1)/(mx(i+1+1)-mx(i))-mxL()*mxh(i) if i==j else 0)-(2*(2*mxA(j)/(mx(j+1)-mx(j-1))) if i+1==j else 0)+sum(mxd(k)*(mxh(i)*mxe(k,i//rm()))*(mxh(j)*mxe(k,j//rm())) for k in range(mxK())))
def myn()->Nat: ...
def myK()->Nat: ...
def myL()->Real: ...
def my(i0:Nat)->Real: ...
def mye(i0:Nat,i1:Nat)->Real: ...
def myd(i0:Nat)->Real: ...
def myA(i0:Nat)->Real: ...
def myB(i0:Nat)->Real: ...

myN=myn()*rm()
@table(myN)
def myh(i:Nat)->Real: return my(i+1)-my(i)
assert my(0)==-1 and my(myN)==1 and 0<myN and 0<myL() and myA(0)==0 and myA(myN)==0 and all(my(i)<my(i+1) and 0<=myA(i) and myA(i)+myB(i)**2<=abs(my(i)**2-1) for i in range(myN+1)) and all((myL()+1)*myh(i)**2<=(myB(i)+myB(i+1))**2 for i in range(myN)) and psd(myK(),lambda k,l:(real(1) if k==l else 0)-sum(myh(i)*(mye(k,i//rm())*mye(l,i//rm())) for i in range(myN))) and psd(myN,lambda i,j:(2*myA(i)/(my(i+1)-my(i-1))+2*myA(i+1)/(my(i+1+1)-my(i))-myL()*myh(i) if i==j else 0)-(2*(2*myA(j)/(my(j+1)-my(j-1))) if i+1==j else 0)+sum(myd(k)*(myh(i)*mye(k,i//rm()))*(myh(j)*mye(k,j//rm())) for k in range(myK())))
mK=mxK()*myK()
assert all(mxd(k)<=myL() and mxe(k,0)==0 for k in range(mxK()))
@table(mK)
def mD(a:Nat)->Real: return max(mxd(a//myK())+myd(a%myK())-myL(),2)
@table(mxN,myN)
def mCc(i:Nat,j:Nat)->Real: return Cc(mx(i),mx(i+1),my(j),my(j+1))
def msg(i0:Nat,i1:Nat)->Nat: ...
def mbx(i0:Nat,i1:Nat)->Nat: ...
def mnY(i0:Nat)->Nat: ...
def mYY(i0:Nat,i1:Nat,i2:Nat)->Real: ...
@table(mxN,myN)
def mbase(i:Nat,j:Nat)->Real: return AM(scl(nB(),msg(i//4,j//4)%256,mx(i),mx(i+1),my(j),my(j+1)),Ul(mbx(i,j),mx(i),mx(i+1),my(j),my(j+1)),mx(i),mx(i+1),my(j),my(j+1))
def mV(m:Nat,i:Nat,j:Nat)->Real: return mxL()+real(m)**2*mCc(i,j)+mbase(i,j)
def mhw(i:Nat,j:Nat)->Real: return 0 if i==0 else (1+exp(-sum(ml(-cG(k),rl(mx(i),mx(i+1),my(j),my(j+1))**k,(rh(mx(i),mx(i+1),my(j),my(j+1))+0.000001)**k) for k in range(9))))**2/Jl(mx(i),mx(i+1),my(j),my(j+1))
@table(mxn(),myn())
def mH0(i:Nat,j:Nat)->Real: return sum(mxh(i*rm()+s)*myh(j*rm()+t)*mhw(i*rm()+s,j*rm()+t) for s in range(rm()) for t in range(rm()))
@table(myK(),myK(),mxn())
def mH1(l:Nat,ll:Nat,i:Nat)->Real: return sum(mye(l,j)*mye(ll,j)*mH0(i,j) for j in range(myn())) if l<=ll else 0
@table(myK(),myK(),mxK(),mxK())
def mH2(l:Nat,ll:Nat,k:Nat,kk:Nat)->Real: return sum(mxe(k,i)*mxe(kk,i)*mH1(l,ll,i) for i in range(mxn())) if l<=ll and k<=kk else 0
def mH(a:Nat,c:Nat)->Real: return mH2(min(a%myK(),c%myK()),max(a%myK(),c%myK()),min(a//myK(),c//myK()),max(a//myK(),c//myK()))
@table(3,mxn(),myn())
def mS0(m:Nat,i:Nat,j:Nat)->Real: return sum(mxh(i*rm()+s)*myh(j*rm()+t)*(1/mV(m,i*rm()+s,j*rm()+t)) for s in range(rm()) for t in range(rm()))
@table(3,myK(),myK(),mxn())
def mS1(m:Nat,l:Nat,ll:Nat,i:Nat)->Real: return sum(mye(l,j)*mye(ll,j)*mS0(m,i,j) for j in range(myn())) if l<=ll else 0
@table(3,myK(),myK(),mxK(),mxK())
def mS2(m:Nat,l:Nat,ll:Nat,k:Nat,kk:Nat)->Real: return sum(mxe(k,i)*mxe(kk,i)*mS1(m,l,ll,i) for i in range(mxn())) if l<=ll and k<=kk else 0
def mS(m:Nat,a:Nat,c:Nat)->Real: return mS2(m,min(a%myK(),c%myK()),max(a%myK(),c%myK()),min(a//myK(),c//myK()),max(a//myK(),c//myK()))
@table(3,8,mK)
def mGY(m:Nat,k:Nat,a:Nat)->Real: return sum(mS(m,a,c)*mYY(m,k,c) for c in range(mK)) if k<mnY(m,) else 0
def mGN(m:Nat,a:Nat,c:Nat)->Real: return mS(m,a,c)*mD(c)-sum(mGY(m,k,a)*mYY(m,k,c) for k in range(mnY(m,)))
@table(3,8,mK)
def mYG(m:Nat,k:Nat,a:Nat)->Real: return sum(mYY(m,k,c)*mGN(m,c,a) for c in range(mK)) if k<mnY(m,) else 0
assert all(all(0<mV(m,i,j) for i in range(mxN) for j in range(myN)) and psd(mK,lambda a,c:(mD(a) if a==c else 0)-sum(mYY(m,k,a)*mYY(m,k,c) for k in range(mnY(m,)))-(mD(a)*mGN(m,a,c)-sum(mYY(m,k,a)*mYG(m,k,c) for k in range(mnY(m,))))) for m in range(3))
def mtr(m:Nat,)->Real: return sum(mYY(m,k,a)*mH(a,c)*mYY(m,k,c) for k in range(mnY(m,)) for a in range(mK) for c in range(mK))
assert all(0<th(b) and th(b)<1 and 0<=box(b,0) and all(UU(b,box(b,u),box(b,2+v))<=th(b)*(-0.09-2*(ctr(b,u,v,0)+2*ctr(b,u,v,1))-CB(b)-EU) and cnY(b,u,v,2)==0 for u in range(2) for v in range(2)) for b in range(nB()))
assert mxL()<100000 and mu()<-1 and 0<tt() and mnY(2)==0 and EU+CB(nB())+tt()**2-10*mu()+2*(mtr(0)+2*mtr(1))<3.2398*(pi*exp(cA(0)))
assert 0<nB() and box(0,0)<=0 and 0<=box(0,1) and box(0,2)<=0 and 0<=box(0,3)
```

The certificate's arrays, by value or by size: rc = 4; cxn = 220; cxK = 28; cxL = 125.0; cx: 882; cxe: 28 × 220; cxd: 28; cxA: 881; cxB: 881; cyn = 140; cyK = 11; cyL = 125.02; cy: 562; cye: 11 × 140; cyd: 11; cyA: 561; cyB: 561; rm = 3; mxn = 400; mxK = 51; mxL = 420.0; mx: 1202; mxe: 51 × 400; mxd: 51; mxA: 1201; mxB: 1201; myn = 440; myK = 21; myL = 420.02; my: 1322; mye: 21 × 440; myd: 21; myA: 1321; myB: 1321; box: 17 × 4; th: 17; pad: 17; uc: 17 × 3; csg: 17 × 220 × 140; cta: 17 × 110 × 70; cnY: 17 × 2 × 2 × 3; cYY: 17 × 2 × 2 × 3 × 8 × 308; nP = 59; gw: 59; gc: 59 × 3; raw: 10 × 59; nB = 17; bn = [13, 15, 13, 11, 11, 11, 13, 13, 13, 10, 12, 11, 11, 13, 13, 12, 12, 20]; bc: 18 × 50; bz: 18 × 50; bs: 18 × 50; mu = -1.492; tt = 6.288; msg: 300 × 330; mbx: 1200 × 1320; mnY = [5, 1, 0]; mYY: 3 × 8 × 1071.

## Proof

Comments that start with `-->` or `/->` are Lean's own output: what is new in the first goal and its hypotheses before the next tactic, apart from very long entries. In them, … is a subterm that hasn't changed since that goal or hypothesis was last shown.

```lean
section
open MeasureTheory Real Set Filter Topology
open scoped ContDiff
noncomputable section
section
variable {E : Type} [NormedAddCommGroup E] [NormedSpace ℝ E] {f g : E → ℝ} {x v : E} {a b : ℝ}
def HD (f : E → ℝ) (x v : E) (d : ℝ) : Prop := ∃ L : E →L[ℝ] ℝ, HasFDerivAt f L x ∧ L v = d
lemma HD.eq (h : HD f x v a) : fderiv ℝ f x v = a := by obtain ⟨L,h,e⟩ := h; rw [h.fderiv,e]
lemma HD.of (h : ContDiff ℝ ∞ f) (x v : E) : HD f x v (fderiv ℝ f x v) := ⟨_,(h.differentiable (by simp) x).hasFDerivAt,rfl⟩
lemma HD.const (c : ℝ) : HD (fun _ => c) x v 0 := ⟨_,hasFDerivAt_const _ _,rfl⟩
lemma HD.cg (h : HD f x v a) (e : a = b) : HD f x v b := e ▸ h
lemma HD.add (h : HD f x v a) (k : HD g x v b) : HD (fun x => f x+g x) x v (a+b) := by
  obtain ⟨L,h,rfl⟩ := h; obtain ⟨M,k,rfl⟩ := k; exact ⟨_,h.add k,rfl⟩
lemma HD.mul (h : HD f x v a) (k : HD g x v b) : HD (fun x => f x*g x) x v (a*g x+f x*b) := by
  obtain ⟨L,h,rfl⟩ := h; obtain ⟨M,k,rfl⟩ := k; /-> L : E →L[ℝ] ℝ;  h : HasFDerivAt f L x;  M : E →L[ℝ] ℝ;  k : HasFDerivAt g M x  ⊢ HD (fun x => f x * g x) x v (L v * g x + f x * M v) -/ exact ⟨_,h.mul k,by simp; /-> ⊢ f x * M v + g x * L v = L v * g x + f x * M v -/ ring⟩
lemma HD.comp {F : ℝ → ℝ} (h : HD f x v a) (k : HasDerivAt F b (f x)) : HD (fun x => F (f x)) x v (b*a) := by
  obtain ⟨L,h,rfl⟩ := h; exact ⟨_,k.comp_hasFDerivAt x h,rfl⟩
lemma HD.sum {ι : Type} {s : Finset ι} {f : ι → E → ℝ} {a : ι → ℝ} (h : ∀ i, HD (f i) x v (a i)) : HD (fun x => ∑ i ∈ s, f i x) x v (∑ i ∈ s, a i) := by
  choose L h e using h; /-> L : ι → E →L[ℝ] ℝ;  h : ∀ (i : ι), HasFDerivAt (f i) (L i) x;  e : ∀ (i : ι), (L i) v = a i -/ exact ⟨_,HasFDerivAt.fun_sum fun i _ => h i,by simp [e]⟩
lemma HD.prod {ι : Type} [DecidableEq ι] {s : Finset ι} {f : ι → E → ℝ} {a : ι → ℝ} (h : ∀ i, HD (f i) x v (a i)) : HD (fun x => ∏ i ∈ s, f i x) x v (∑ i ∈ s, (∏ j ∈ s.erase i, f j x)*a i) := by
  choose L h e using h; exact ⟨_,HasFDerivAt.finset_prod fun i _ => h i,by simp [e]⟩
end
abbrev ee (k : Fin 3) : Space := EuclideanSpace.single k 1
def pd (u : Space → ℝ) (k : Fin 3) (y : Space) : ℝ := fderiv ℝ u y (ee k)
@[fun_prop] lemma pd_cont {u : Space → ℝ} (h : ContDiff ℝ ∞ u) (k) : Continuous (pd u k) := (h.continuous_fderiv (by simp)).clm_apply continuous_const
lemma nsq (y : Space) : ‖y‖^2 = ∑ k, y k^2 := by simp [EuclideanSpace.norm_sq_eq]
lemma HD.co (y : Space) (k) : HD (fun y : Space => y k) y (ee k) 1 := ⟨_,(EuclideanSpace.proj (𝕜:=ℝ) k).hasFDerivAt,by simp⟩
lemma HD.nsq (c y : Space) (k) : HD (fun y => ‖y-c‖^2) y (ee k) (2*(y k-c k)) :=
  ⟨_,((hasFDerivAt_id y).sub_const c).norm_sq,by simp [EuclideanSpace.inner_single_right]⟩
def gs (s d : ℝ) : ℝ := exp (-d/s)/√(π*s)^3
def Gs (s : ℝ) (c y : Space) : ℝ := gs s (‖y-c‖^2)
lemma gs_nn (s d) : 0 ≤ gs s d := by unfold gs; positivity
@[fun_prop] lemma Gs_sm (s c) : ContDiff ℝ ∞ (Gs s c) :=
  ((((contDiff_id.sub contDiff_const).norm_sq ℝ).neg.div_const s).exp).div_const _
lemma Gs_d (s c y k) : HD (Gs s c) y (ee k) (-2/s*((y k-c k)*Gs s c y)) :=
  ((HD.nsq c y k).comp (((hasDerivAt_neg _).div_const s).exp.div_const (√(π*s)^3))).cg (by unfold Gs gs; /-> ⊢ rexp (-‖y - c‖ ^ 2 / s) * (-1 / s) / √(π * s) ^ 3 * (2 * (y.ofLp k - c.ofLp k)) = -2 / s * ((y.ofLp k - c.ofLp k) * (rexp (-‖y - c‖ ^ 2 / s) / √(π * s) ^ 3)) -/ ring)
lemma Gs_one {s} (h : 0<s) (c) : ∫ y, Gs s c y = 1 := by
  unfold Gs; rw [integral_sub_right_eq_self (fun y => gs s (‖y‖^2))]
  unfold gs; rw [integral_div]
  simp_rw [show ∀ d : ℝ, -d/s = -s⁻¹*d by intro d; ring]
  rw [GaussianFourier.integral_rexp_neg_mul_sq_norm (inv_pos.2 h),div_eq_one_iff_eq (by positivity),sqrt_eq_rpow,←rpow_natCast,←rpow_mul (by positivity)]
  norm_num
lemma Gs_int {s} (h : 0<s) (c) : Integrable (Gs s c) := integrable_of_integral_eq_one (Gs_one h c)
def mid (s t : ℝ) (c d : Space) : Space := (s+t)⁻¹ • (t • c+s • d)
lemma mid_ap (s t c d k) : mid s t c d k = (t*c k+s*d k)/(s+t) := by simp [mid]; ring
lemma Gs_mul {s t} (h : 0<s) (k : 0<t) (c d y) : Gs s c y*Gs t d y = gs (s+t) (‖c-d‖^2)*Gs (s*t/(s+t)) (mid s t c d) y := by
  unfold Gs gs
  rw [div_mul_div_comm,div_mul_div_comm,←exp_add,←exp_add,←mul_pow,←mul_pow,←sqrt_mul (by positivity),←sqrt_mul (by positivity)]
  congr 2
  · simp only [nsq,Fin.sum_univ_three,PiLp.sub_apply,mid_ap]; field_simp; ring
  · congr 1; field_simp
lemma Gs_ov {s t} (h : 0<s) (k : 0<t) (c d) : ∫ y, Gs s c y*Gs t d y = gs (s+t) (‖c-d‖^2) := by
  simp_rw [Gs_mul h k]; rw [integral_const_mul,Gs_one (by positivity),mul_one]
structure BI (f : Space → ℝ) : Prop where
  c : Continuous f
  i : Integrable f
  b : ∃ C, ∀ y, ‖f y‖ ≤ C
lemma BI.mul {f g} (h : BI f) (k : BI g) : BI fun y => f y*g y := by
  obtain ⟨C,a⟩ := h.b; obtain ⟨D,b⟩ := k.b
  --> C : ℝ;  a : ∀ (y : Space), ‖f y‖ ≤ C;  D : ℝ;  b : ∀ (y : Space), ‖g y‖ ≤ D
  exact ⟨h.c.mul k.c,k.i.bdd_mul h.i.1 (.of_forall a),C*D,fun y => norm_mul_le_of_le (a y) (b y)⟩
lemma BI.cmul {f} (h : BI f) (c : ℝ) : BI fun y => c*f y := by
  obtain ⟨C,a⟩ := h.b
  --> C : ℝ;  a : ∀ (y : Space), ‖f y‖ ≤ C
  exact ⟨continuous_const.mul h.c,h.i.const_mul c,_,fun y => norm_mul_le_of_le le_rfl (a y)⟩
lemma BI.sum {ι : Type} {s : Finset ι} {f : ι → Space → ℝ} (h : ∀ i ∈ s, BI (f i)) : BI fun y => ∑ i ∈ s, f i y := by
  choose! C a using fun i hi => (h i hi).b
  --> C : ι → ℝ;  a : ∀ i ∈ s, ∀ (y : Space), ‖f i y‖ ≤ C i
  exact ⟨continuous_finset_sum _ fun i hi => (h i hi).c,integrable_finset_sum _ fun i hi => (h i hi).i,_,fun y => norm_sum_le_of_le _ fun i hi => a i hi y⟩
lemma Gs_BI {s} (h : 0<s) (c) : BI (Gs s c) := by
  refine ⟨(Gs_sm s c).continuous,Gs_int h c,1/√(π*s)^3,fun y => ?_⟩
  --> y : Space  ⊢ ‖Gs s c y‖ ≤ 1 / √(π * s) ^ 3
  rw [Gs,norm_of_nonneg (gs_nn _ _),gs]; gcongr
  --> ⊢ rexp (-‖y - c‖ ^ 2 / s) ≤ 1
  rw [exp_le_one_iff,neg_div,neg_nonpos]; /-> ⊢ 0 ≤ ‖y - c‖ ^ 2 / s -/ positivity
lemma Gs_BI1 {s} (h : 0<s) (c : Space) (k) : BI fun y => (y k-c k)*Gs s c y := by
  have B := (Gs_BI (s:=2*s) (by positivity) c).cmul ((1+2*s)*√(π*(2*s))^3/√(π*s)^3)
  --> B : BI fun y => (1 + 2 * s) * √(π * (2 * s)) ^ 3 / √(π * s) ^ 3 * Gs (2 * s) c y
  have hc : Continuous fun y : Space => (y k-c k)*Gs s c y := Continuous.mul (by fun_prop) (Gs_sm s c).continuous
  have H (y : Space) : ‖(y k-c k)*Gs s c y‖ ≤ (1+2*s)*√(π*(2*s))^3/√(π*s)^3*Gs (2*s) c y := by
    have a : ‖y k-c k‖ ≤ ‖y-c‖ := PiLp.norm_apply_le (y-c) k
    have b : ‖y-c‖ ≤ (1+2*s)*exp (‖y-c‖^2/(2*s)) := by
      have := add_one_le_exp (‖y-c‖^2/(2*s))
      --> this : ‖y - c‖ ^ 2 / (2 * s) + 1 ≤ rexp (‖y - c‖ ^ 2 / (2 * s))
      have e : 2*s*(‖y-c‖^2/(2*s)) = ‖y-c‖^2 := by field_simp
      have : 0 ≤ ‖y-c‖^2/(2*s) := by positivity
      nlinarith [sq_nonneg (‖y-c‖-1),norm_nonneg (y-c)]
    rw [norm_mul,Gs,norm_of_nonneg (gs_nn _ _)]
    --> ⊢ ‖y.ofLp k - c.ofLp k‖ * gs s (‖y - c‖ ^ 2) ≤ (1 + 2 * s) * √(π * (2 * s)) ^ 3 / √(π * s) ^ 3 * Gs (2 * s) c y
    refine (mul_le_mul_of_nonneg_right (a.trans b) (gs_nn _ _)).trans_eq ?_
    --> ⊢ (1 + 2 * s) * rexp (‖y - c‖ ^ 2 / (2 * s)) * gs s (‖y - c‖ ^ 2) = …
    unfold Gs gs
    --> ⊢ … * (rexp (-‖y - c‖ ^ 2 / s) / √(π * s) ^ 3) = … * (rexp (-‖y - c‖ ^ 2 / (2 * s)) / √(π * (2 * s)) ^ 3)
    rw [show -‖y-c‖^2/(2*s) = ‖y-c‖^2/(2*s)+ -‖y-c‖^2/s by ring,exp_add]; /-> ⊢ … = … * (rexp (‖y - c‖ ^ 2 / (2 * s)) * rexp (-‖y - c‖ ^ 2 / s) / √(π * (2 * s)) ^ 3) -/ field_simp
  obtain ⟨C,a⟩ := B.b
  --> C : ℝ;  a : ∀ (y : Space), ‖(1 + 2 * s) * √(π * (2 * s)) ^ 3 / √(π * s) ^ 3 * Gs (2 * s) c y‖ ≤ C
  exact ⟨hc,B.i.mono' hc.aestronglyMeasurable (.of_forall H),C,fun y => (H y).trans ((le_abs_self _).trans (a y))⟩

section
variable {α : Type} [MeasurableSpace α] {μ : Measure α} {f g : α → ℝ} {a b : ℝ}
structure HI (μ : Measure α) (f : α → ℝ) (a : ℝ) : Prop where
  i : Integrable f μ
  e : ∫ x, f x ∂μ = a
lemma MeasureTheory.Integrable.hi (h : Integrable f μ) : HI μ f (∫ x, f x ∂μ) := ⟨h,rfl⟩
lemma HI.add (h : HI μ f a) (k : HI μ g b) : HI μ (fun x => f x+g x) (a+b) := ⟨h.i.add k.i,by rw [integral_add h.i k.i,h.e,k.e]⟩
lemma HI.sub (h : HI μ f a) (k : HI μ g b) : HI μ (fun x => f x-g x) (a-b) := ⟨h.i.sub k.i,by rw [integral_sub h.i k.i,h.e,k.e]⟩
lemma HI.mul (h : HI μ f a) (c : ℝ) : HI μ (fun x => c*f x) (c*a) := ⟨h.i.const_mul c,by rw [integral_const_mul,h.e]⟩
lemma HI.sum {ι : Type} (s : Finset ι) {f : ι → α → ℝ} {a : ι → ℝ} (h : ∀ i ∈ s, HI μ (f i) (a i)) : HI μ (fun x => ∑ i ∈ s, f i x) (∑ i ∈ s, a i) := …  -- left out, as it's much like another proof
lemma HI.fsum {ι : Type} [Fintype ι] {f : ι → α → ℝ} {a : ι → ℝ} (h : ∀ i, HI μ (f i) (a i)) : HI μ (fun x => ∑ i, f i x) (∑ i, a i) := HI.sum _ fun i _ => h i
lemma HI.cg (h : HI μ f a) (e : ∀ x, f x = g x) (k : a = b) : HI μ g b := funext e ▸ k ▸ h
lemma HI.ale (h : HI μ f a) (k : HI μ g b) (e : ∀ᵐ x ∂μ, f x ≤ g x) : a ≤ b := h.e ▸ k.e ▸ integral_mono_ae h.i k.i e
lemma HI.le (h : HI μ f a) (k : HI μ g b) (e : ∀ x, f x ≤ g x) : a ≤ b := h.ale k (.of_forall e)
lemma HI.nn (h : HI μ f a) (e : ∀ x, 0 ≤ f x) : 0 ≤ a := h.e ▸ integral_nonneg e
end
lemma ibp0 {f g : Space → ℝ} {k} (h : ∀ y, HD f y (ee k) (g y)) (hf : Integrable f) (hg : Integrable g) : HI volume g 0 := by
  have := integral_mul_fderiv_eq_neg_fderiv_mul_of_integrable (μ:=volume) (f:=fun _ => (1:ℝ)) (g:=f) (v:=ee k) (by simp) (by simpa [fun y => (h y).eq]) (by simpa) (by simp) (fun y _ => (h y).choose_spec.1.differentiableAt)
  --> this : ∫ (x : Space), 1 * (fderiv ℝ f x) (ee k) = -∫ (x : Space), (fderiv ℝ (fun x => 1) x) (ee k) * f x
  exact ⟨hg,by simpa [fun y => (h y).eq] using this⟩
lemma Gs_kin {s t} (h : 0<s) (h' : 0<t) (c d : Space) : HI volume (fun y => ∑ k, (-2/s*((y k-c k)*Gs s c y))*(-2/t*((y k-d k)*Gs t d y))) (2*(gs (s+t) (‖c-d‖^2)*(3/(s+t)-2*‖c-d‖^2/(s+t)^2))) := by
  have O : HI volume _ _ := ⟨((Gs_BI h c).mul (Gs_BI h' d)).i,Gs_ov h h' c d⟩
  --> O : HI volume (fun y => Gs s c y * Gs t d y) (gs (s + t) (‖c - d‖ ^ 2))
  have K (k) : HI volume (fun y : Space => (-2/s*((y k-c k)*Gs s c y))*(-2/t*((y k-d k)*Gs t d y))) ((2/(s+t)-4*(c k-d k)^2/(s+t)^2)*gs (s+t) (‖c-d‖^2)) := by
    have a0 := Gs_BI h c; have a1 := Gs_BI1 h c k; have b0 := Gs_BI h' d; have b1 := Gs_BI1 h' d k
    --> a0 : BI (Gs s c);  a1 : BI fun y => (y.ofLp k - c.ofLp k) * Gs s c y;  b0 : BI (Gs t d)
    --> b1 : BI fun y => (y.ofLp k - d.ofLp k) * Gs t d y
    have A := ibp0 (fun y => (Gs_d s c y k).mul (Gs_d t d y k)) O.i (((a1.cmul _).mul b0).i.add (a0.mul (b1.cmul _)).i)
    --> A : HI volume (fun y => -2 / s * ((y.ofLp k - c.ofLp k) * Gs s c y) * Gs t d y + Gs s c y * (-2 / t * ((y.ofLp k - d.ofLp k) * Gs t d y))) 0
    have B := ibp0 (fun y => (((HD.co y k).add (HD.const (-c k))).mul (Gs_d s c y k)).mul (Gs_d t d y k)) (a1.mul b0).i
      (((O.add ((a1.mul b1).i.hi.mul (-2/s-2/t))).add ((a1.mul b0).i.hi.mul (-2/s*(d k-c k)))).cg (fun y => by ring) rfl).i
    --> B : HI volume (fun y => ((1 + 0) * Gs s c y + (y.ofLp k + -c.ofLp k) * (-2 / s * ((y.ofLp k - c.ofLp k) * Gs s c y))) * Gs t d y + (y.ofLp k + -c.ofLp k) * Gs s c y * (-2 / t * ((y.ofLp k - d.ofLp k) * Gs t d y))) 0
    exact (((O.mul (2/(s+t)-4*(c k-d k)^2/(s+t)^2)).add (B.mul (-2/(s+t)))).add (A.mul (-2*t*(c k-d k)/(s+t)^2))).cg (fun y => by field_simp; ring) (by ring)
  exact (HI.fsum K).cg (fun _ => rfl) (by simp only [nsq,Fin.sum_univ_three,PiLp.sub_apply]; ring)

def Ke (s d : ℝ) : ℝ := 2/√π*∫ u in 0..(√s)⁻¹, exp (-d*u^2)
lemma Ke_nn (s d) : 0 ≤ Ke s d := mul_nonneg (by positivity) (intervalIntegral.integral_nonneg (by positivity) fun _ _ => by positivity)
@[fun_prop] lemma Ke_cont (s) : Continuous (Ke s) := by unfold Ke; /-> ⊢ Continuous fun d => 2 / √π * ∫ (u : ℝ) in 0..(√s)⁻¹, rexp (-d * u ^ 2) -/ fun_prop
lemma Ke_anti (s) {d e} (h : d ≤ e) : Ke s e ≤ Ke s d :=
  mul_le_mul_of_nonneg_left (intervalIntegral.integral_mono (by positivity) (Continuous.intervalIntegrable (by fun_prop) _ _) (Continuous.intervalIntegrable (by fun_prop) _ _) fun u => by dsimp only; gcongr) (by positivity)
lemma Ke_boys {s} (h : 0<s) (d) : Ke s d = 2/√(π*s)*Numerics.boys 0 (d/s) := by
  have := intervalIntegral.smul_integral_comp_mul_left (a:=0) (b:=1) (fun u => exp (-d*u^2)) (√s)⁻¹
  --> this : (√s)⁻¹ • ∫ (x : ℝ) in 0..1, rexp (-d * ((√s)⁻¹ * x) ^ 2) = ∫ (x : ℝ) in (√s)⁻¹ * 0..(√s)⁻¹ * 1, rexp (-d * x ^ 2)
  rw [mul_zero,mul_one] at this
  --> this : (√s)⁻¹ • ∫ (x : ℝ) in 0..1, rexp (-d * ((√s)⁻¹ * x) ^ 2) = ∫ (x : ℝ) in 0..(√s)⁻¹, rexp (-d * x ^ 2)
  rw [Ke,←this,Numerics.boys,sqrt_mul pi_pos.le]
  simp only [mul_pow,inv_pow,sq_sqrt h.le,mul_zero,pow_zero,one_mul,smul_eq_mul,div_eq_mul_inv,mul_inv,mul_assoc,neg_mul]
lemma Ke_erf (s) {r} (h : 0<r) : Ke s (r^2) = Numerics.erf (r/√s)/r := by
  have := intervalIntegral.smul_integral_comp_mul_left (a:=0) (b:=(√s)⁻¹) (fun u => exp (-u^2)) r
  rw [mul_zero,←div_eq_mul_inv] at this
  rw [Ke,Numerics.erf,←this]; simp only [mul_pow,neg_mul,smul_eq_mul]; field_simp
lemma ginf {r : ℝ} (h : 0<r) : 2/√π*∫ u in Ioi (0:ℝ), exp (-r^2*u^2) = 1/r := by
  rw [integral_gaussian_Ioi,sqrt_div pi_pos.le,sqrt_sq h.le]; field_simp
lemma Ke_le (s) {r} (h : 0<r) : Ke s (r^2) ≤ 1/r := by
  rw [←ginf h,Ke,intervalIntegral.integral_of_le (by positivity)]
  exact mul_le_mul_of_nonneg_left (setIntegral_mono_set (integrable_exp_neg_mul_sq (by positivity)).integrableOn (.of_forall fun _ => (exp_pos _).le) (.of_forall Ioc_subset_Ioi_self)) (by positivity)
lemma Ke_hi {s} (h : 0<s) (d) : HI (volume.restrict (Ioi 0)) (fun t => π*gs (s+t) d) (Ke s d) := by
  have F (x : ℝ) := ((by fun_prop : Continuous fun u : ℝ => exp (-d*u^2)).integral_hasStrictDerivAt 0 x).hasDerivAt
  --> F : ∀ (x : ℝ), HasDerivAt (fun u => ∫ (x : ℝ) in 0..u, rexp (-d * x ^ 2)) (rexp (-d * x ^ 2)) x
  have D : ∀ t ∈ Ici (0:ℝ), HasDerivAt (fun t => -Ke (s+t) d) (π*gs (s+t) d) t := by
    intro t (ht : 0 ≤ t)
    --> t : ℝ;  ht : 0 ≤ t
    have p : 0<s+t := by positivity
    refine (((F _).comp t ((((hasDerivAt_id' t).const_add s).sqrt p.ne').fun_inv (by positivity))).const_mul (2/√π)).neg.congr_deriv ?_
    --> ⊢ -(2 / √π * (rexp (-d * (√(s + t))⁻¹ ^ 2) * (-(1 / (2 * √(s + t))) / √(s + t) ^ 2))) = π * gs (s + t) d
    rw [gs,inv_pow,show -d*(√(s+t)^2)⁻¹ = -d/(s+t) by rw [sq_sqrt p.le]; rfl,sqrt_mul pi_pos.le]
    --> ⊢ -(2 / √π * (rexp (-d / (s + t)) * …)) = π * (rexp (-d / (s + t)) / (√π * √(s + t)) ^ 3)
    field_simp; /-> ⊢ √π ^ 2 = π -/ exact sq_sqrt pi_pos.le
  have T : Tendsto (fun t => -Ke (s+t) d) atTop (𝓝 0) := by
    simpa [Ke] using (((F 0).continuousAt.tendsto.comp (tendsto_inv_atTop_zero.comp (tendsto_sqrt_atTop.comp (tendsto_atTop_add_const_left _ s tendsto_id)))).const_mul (2/√π)).neg
  have N : ∀ t ∈ Ioi (0:ℝ), 0 ≤ π*gs (s+t) d := fun _ _ => mul_nonneg pi_pos.le (gs_nn _ _)
  exact ⟨integrableOn_Ioi_deriv_of_nonneg' D N T,by rw [integral_Ioi_of_hasDerivAt_of_nonneg' D N T]; /-> ⊢ 0 - -Ke (s + 0) d = Ke s d -/ simp⟩
lemma inv_rep {r : ℝ} (h : 0<r) : 1/r = ∫ t in Ioi 0, π*gs (0+t) (r^2) := by
  rw [←integral_comp_rpow_Ioi _ (p:=-2) (by norm_num),←ginf h,←integral_const_mul]
  --> ⊢ ∫ (a : ℝ) in Ioi 0, 2 / √π * rexp (-r ^ 2 * a ^ 2) = ∫ (x : ℝ) in Ioi 0, (|(-2)| * x ^ (-2 - 1)) • (π * gs (0 + x ^ (-2)) (r ^ 2))
  refine setIntegral_congr_fun measurableSet_Ioi fun u (hu : 0<u) => ?_
  --> u : ℝ;  hu : 0 < u
  --> ⊢ 2 / √π * rexp (-r ^ 2 * u ^ 2) = (|(-2)| * u ^ (-2 - 1)) • (π * gs (0 + u ^ (-2)) (r ^ 2))
  norm_num [gs,rpow_neg hu.le,sqrt_mul pi_pos.le,sqrt_sq hu.le]
  --> ⊢ 2 / √π * rexp (-(r ^ 2 * u ^ 2)) = 2 * (u ^ 3)⁻¹ * (π * (rexp (-(r ^ 2 * u ^ 2)) / (√π * u⁻¹) ^ 3))
  field_simp; simp [sq_sqrt pi_pos.le]
lemma conv {s T} (h : 0 ≤ s) (k : 0<T) (c e : Space) : ∫ y, Gs T e y*∫ t in Ioi 0, π*gs (s+t) (‖y-c‖^2) = Ke (T+s) (‖e-c‖^2) := by
  have K := Ke_hi (s:=T+s) (by positivity) (‖e-c‖^2)
  --> K : HI (volume.restrict (Ioi 0)) (fun t => π * gs (T + s + t) (‖e - c‖ ^ 2)) (Ke (T + s) (‖e - c‖ ^ 2))
  have H : ∀ᵐ t ∂volume.restrict (Ioi (0:ℝ)), HI volume (fun y => Gs T e y*(π*gs (s+t) (‖y-c‖^2))) (π*gs (T+s+t) (‖e-c‖^2)) := by
    filter_upwards [ae_restrict_mem measurableSet_Ioi] with t (ht : 0<t)
    --> t : ℝ;  ht : 0 < t
    have p : 0<s+t := by positivity
    exact (((Gs_BI k e).mul (Gs_BI p c)).i.hi.mul π).cg (fun y => by unfold Gs; ring) (by rw [Gs_ov k p,add_assoc])
  simp_rw [←integral_const_mul]
  --> ⊢ ∫ (y : Space), ∫ (a : ℝ) in Ioi 0, Gs T e y * (π * gs (s + a) (‖y - c‖ ^ 2)) = Ke (T + s) (‖e - c‖ ^ 2)
  rw [←integral_integral_swap,←K.e]
  --> ⊢ ∫ (x : ℝ) in Ioi 0, ∫ (y : Space), Gs T e y * (π * gs (s + x) (‖y - c‖ ^ 2)) = ∫ (x : ℝ) in Ioi 0, π * gs (T + s + x) (‖e - c‖ ^ 2)
  · exact integral_congr_ae (H.mono fun t h => h.e)
  --> ⊢ Integrable (Function.uncurry fun a y => …) ((volume.restrict (Ioi 0)).prod volume)
  refine (integrable_prod_iff (Measurable.aestronglyMeasurable (by unfold Gs gs; fun_prop))).2 ⟨H.mono fun t h => h.i,K.i.congr (H.mono fun t h => ?_)⟩
  --> t : ℝ
  --> h : HI volume (fun y => Gs T e y * (π * gs (s + t) (‖y - c‖ ^ 2))) (π * gs (T + s + t) (‖e - c‖ ^ 2))
  --> ⊢ (fun t => π * gs (T + s + t) (‖e - c‖ ^ 2)) t = (fun x => ∫ (y : Space), ‖Function.uncurry (fun a y => …) (x, y)‖) t
  exact h.e.symm.trans (integral_congr_ae (.of_forall fun y => (norm_of_nonneg (mul_nonneg (gs_nn _ _) (mul_nonneg pi_pos.le (gs_nn _ _)))).symm))
lemma Gs_coul {T} (k : 0<T) (c e : Space) : ∫ y, Gs T e y*(1/‖y-c‖) = Ke T (‖e-c‖^2) := by
  have := conv le_rfl k c e
  --> this : ∫ (y : Space), Gs T e y * ∫ (t : ℝ) in Ioi 0, π * gs (0 + t) (‖y - c‖ ^ 2) = Ke (T + 0) (‖e - c‖ ^ 2)
  rw [add_zero] at this; rw [←this]
  --> this : ∫ (y : Space), Gs T e y * ∫ (t : ℝ) in Ioi 0, π * gs (0 + t) (‖y - c‖ ^ 2) = Ke T (‖e - c‖ ^ 2)
  --> ⊢ … = ∫ (y : Space), Gs T e y * ∫ (t : ℝ) in Ioi 0, π * gs (0 + t) (‖y - c‖ ^ 2)
  refine integral_congr_ae ((volume.ae_ne c).mono fun y h => ?_)
  --> y : Space;  h : y ≠ c  ⊢ (fun y => Gs T e y * (1 / ‖y - c‖)) y = (fun y => …) y
  dsimp only; /-> ⊢ Gs T e y * (1 / ‖y - c‖) = Gs T e y * ∫ (t : ℝ) in Ioi 0, π * gs (0 + t) (‖y - c‖ ^ 2) -/ rw [inv_rep (norm_pos_iff.2 (sub_ne_zero.2 h))]
lemma Gs_Ke {s T} (h : 0<s) (k : 0<T) (c e : Space) : HI volume (fun y => Gs T e y*Ke s (‖y-c‖^2)) (Ke (T+s) (‖e-c‖^2)) :=
  ⟨(Gs_int k e).mul_bdd (c:=Ke s 0) (Continuous.aestronglyMeasurable (by fun_prop)) (.of_forall fun y => by rw [norm_of_nonneg (Ke_nn _ _)]; exact Ke_anti _ (sq_nonneg _)),by rw [←conv h.le k]; /-> ⊢ ∫ (x : Space), Gs T e x * Ke s (‖x - c‖ ^ 2) = ∫ (y : Space), Gs T e y * ∫ (t : ℝ) in Ioi 0, π * gs (s + t) (‖y - c‖ ^ 2) -/ simp_rw [(Ke_hi h _).e]⟩
lemma Ke_pd {ι : Type} [Fintype ι] (q s : ι → ℝ) (c : ι → Space) (h : ∀ i, 0<s i) : 0 ≤ ∑ i, ∑ j, q i*q j*Ke (s i+s j) (‖c i-c j‖^2) := by
  rw [←(HI.fsum fun i => HI.fsum fun j => (Ke_hi (add_pos (h i) (h j)) (‖c i-c j‖^2)).mul (q i*q j)).e]
  --> ⊢ 0 ≤ ∫ (x : ℝ) in Ioi 0, ∑ i, ∑ i_1, q i * q i_1 * (π * gs (s i + s i_1 + x) (‖c i - c i_1‖ ^ 2))
  refine setIntegral_nonneg measurableSet_Ioi fun t (ht : 0<t) => ?_
  --> t : ℝ;  ht : 0 < t  ⊢ 0 ≤ ∑ i, ∑ i_1, q i * q i_1 * (π * gs (s i + s i_1 + t) (‖c i - c i_1‖ ^ 2))
  have p (i) : 0<s i+t/2 := by linarith [h i]
  have H (i j) : HI volume (fun y => π*((q i*Gs (s i+t/2) (c i) y)*(q j*Gs (s j+t/2) (c j) y))) (q i*q j*(π*gs (s i+s j+t) (‖c i-c j‖^2))) :=
    (((Gs_BI (p i) (c i)).mul (Gs_BI (p j) (c j))).i.hi.mul (π*q i*q j)).cg (fun y => by ring) (by rw [Gs_ov (p i) (p j)]; /-> i j : ι  ⊢ π * q i * q j * gs (s i + t / 2 + (s j + t / 2)) (‖c i - c j‖ ^ 2) = q i * q j * (π * gs (s i + s j + t) (‖c i - c j‖ ^ 2)) -/ ring_nf)
  refine (HI.fsum fun i => HI.fsum (H i)).nn fun y => ?_
  --> y : Space
  --> ⊢ 0 ≤ ∑ i, ∑ i_1, π * (q i * Gs (s i + t / 2) (c i) y * (q i_1 * Gs (s i_1 + t / 2) (c i_1) y))
  simp only [←Finset.mul_sum,←Finset.sum_mul]; /-> ⊢ 0 ≤ π * ((∑ i, q i * Gs (s i + t / 2) (c i) y) * ∑ i, q i * Gs (s i + t / 2) (c i) y) -/ exact mul_nonneg pi_pos.le (mul_self_nonneg _)
lemma sum_sym {n} (f : Fin n → Fin n → ℝ) (h : ∀ i j, f i j = f j i) : ∑ i, ∑ j, f i j = 2*∑ i, ∑ j ∈ Finset.Iio i, f i j+∑ i, f i i := …  -- left out, as it's proved elsewhere
lemma onsager {n m} (x : Fin n → Space) (hx : Function.Injective x) (s : Fin n → ℝ) (hs : ∀ i, 0<s i) (q S : Fin m → ℝ) (c : Fin m → Space) (h : ∀ i, 0<S i) :
    ∑ i, (∑ k, q k*Ke (s i+S k) (‖x i-c k‖^2)-Ke (s i+s i) 0/2) - (∑ i, ∑ j, q i*q j*Ke (S i+S j) (‖c i-c j‖^2))/2 ≤ ∑ i, ∑ j ∈ Finset.Iio i, 1/‖x i-x j‖ := by
  have P := Ke_pd (Sum.elim (fun _ => -1) q) (Sum.elim s S) (Sum.elim x c) (by simp [hs,h])
  --> P : 0 ≤ ∑ i, ∑ j, Sum.elim (fun x => -1) q i * Sum.elim (fun x => -1) q j * Ke (Sum.elim s S i + Sum.elim s S j) (‖Sum.elim x c i - Sum.elim x c j‖ ^ 2)
  simp only [Fintype.sum_sum_type,Sum.elim_inl,Sum.elim_inr,Finset.sum_add_distrib,neg_mul,mul_neg,one_mul,mul_one,neg_neg,Finset.sum_neg_distrib] at P
  --> P : 0 ≤ -(-∑ x_1, ∑ x_2, Ke (s x_1 + s x_2) (‖x x_1 - x x_2‖ ^ 2) + ∑ a₂, ∑ x_1, q a₂ * Ke (S a₂ + s x_1) (‖c a₂ - x x_1‖ ^ 2)) + (-∑ x_1, ∑ x_2, q x_2 * Ke (s x_1 + S x_2) (‖x x_1 - c x_2‖ ^ 2) + ∑ a₂, ∑ a₂_1, q a₂ * q a₂_1 * Ke (S a₂ + S a₂_1) (‖c a₂ - c a₂_1‖ ^ 2))
  rw [sum_sym (fun i j => Ke (s i+s j) (‖x i-x j‖^2)) (fun i j => by rw [add_comm,norm_sub_rev])] at P
  --> P : 0 ≤ -(-(2 * ∑ i, ∑ j < i, Ke (s i + s j) (‖x i - x j‖ ^ 2) + ∑ i, Ke (s i + s i) (‖x i - x i‖ ^ 2)) + …) + …
  have A : ∑ k, ∑ i, q k*Ke (S k+s i) (‖c k-x i‖^2) = ∑ i, ∑ k, q k*Ke (s i+S k) (‖x i-c k‖^2) := by
    rw [Finset.sum_comm]; congr! 2; /-> x✝¹ : Fin n;  a✝¹ : x✝¹ ∈ Finset.univ;  x✝ : Fin m;  a✝ : x✝ ∈ Finset.univ  ⊢ q x✝ * Ke (S x✝ + s x✝¹) (‖c x✝ - x x✝¹‖ ^ 2) = q x✝ * Ke (s x✝¹ + S x✝) (‖x x✝¹ - c x✝‖ ^ 2) -/ rw [add_comm,norm_sub_rev]
  have B : ∑ i, ∑ j ∈ Finset.Iio i, Ke (s i+s j) (‖x i-x j‖^2) ≤ ∑ i, ∑ j ∈ Finset.Iio i, 1/‖x i-x j‖ :=
    Finset.sum_le_sum fun i _ => Finset.sum_le_sum fun j hj => Ke_le _ (norm_pos_iff.2 (sub_ne_zero.2 (hx.ne (Finset.mem_Iio.1 hj).ne')))
  simp only [sub_self,norm_zero,zero_pow two_ne_zero] at P
  --> P : 0 ≤ -(-(… + ∑ x, Ke (s x + s x) 0) + …) + …
  rw [Finset.sum_sub_distrib,←Finset.sum_div]; /-> ⊢ ∑ x_1, ∑ k, q k * Ke (s x_1 + S k) (‖x x_1 - c k‖ ^ 2) - (∑ i, Ke (s i + s i) 0) / 2 - … ≤ ∑ i, ∑ j < i, 1 / ‖x i - x j‖ -/ linarith
end
end
section
open MeasureTheory Real Set Filter Topology
open scoped ContDiff
noncomputable section
section
variable {E : Type} [NormedAddCommGroup E] [NormedSpace ℝ E] {f g : E → ℝ}
structure Sm (f : E → ℝ) : Prop where
  d : ContDiff ℝ ∞ f
  s : HasCompactSupport f
lemma Sm.c (h : Sm f) : Continuous f := h.d.continuous
lemma Sm.dc (h : Sm f) (v) : Continuous fun x => fderiv ℝ f x v := (h.d.continuous_fderiv (by simp)).clm_apply continuous_const
lemma Sm.mul (h : Sm f) (k : ContDiff ℝ ∞ g) : Sm fun x => g x*f x := ⟨k.mul h.d,h.s.mul_left⟩
lemma Sm.bd (h : Sm f) : ∃ R>0, ∀ x, f x ≠ 0 → ‖x‖ ≤ R := by
  obtain ⟨R,a,b⟩ := h.s.isCompact.isBounded.exists_pos_norm_le
  --> R : ℝ;  a : R > 0;  b : ∀ x ∈ tsupport f, ‖x‖ ≤ R
  exact ⟨R,a,fun x k => b x (subset_tsupport _ k)⟩
lemma Sm.of [ProperSpace E] (h : ContDiff ℝ ∞ f) (R) (k : ∀ x, f x ≠ 0 → ‖x‖ ≤ R) : Sm f :=
  ⟨h,.of_support_subset_isCompact (isCompact_closedBall 0 R) fun x hx => by simpa using k x hx⟩
lemma Sm.comp {F : Type} [NormedAddCommGroup F] [NormedSpace ℝ F] [ProperSpace F] (h : Sm f) {g : F → E} (d : ContDiff ℝ ∞ g) (k : ∀ y, ‖y‖ ≤ ‖g y‖) : Sm fun y => f (g y) := by
  obtain ⟨R,_,b⟩ := h.bd
  --> R : ℝ;  left✝ : R > 0;  b : ∀ (x : E), f x ≠ 0 → ‖x‖ ≤ R
  exact .of (h.d.comp d) R fun y e => (k y).trans (b _ e)
variable [MeasureSpace E] [BorelSpace E]
abbrev LI (f : E → ℝ) := LocallyIntegrable f volume
lemma Sm.i1 {w : E → ℝ} (h : Sm f) (k : LI g) (c : Continuous w) : Integrable fun x => g x*(f x*w x) :=
  k.integrable_smul_right_of_hasCompactSupport (h.c.mul c) h.s.mul_right
lemma Sm.i2 (h : Sm f) (k : LI g) : Integrable fun x => g x*f x^2 := by simpa only [sq] using h.i1 k h.c
lemma liadd (h : LI f) (k : LI g) : LI fun x => f x+g x := h.add k
lemma limul (h : LI f) (c : ℝ) : LI fun x => c*f x := h.smul c
lemma lisum {ι : Type} [Fintype ι] {f : ι → E → ℝ} (h : ∀ i, LI (f i)) : LI fun x => ∑ i, f i x := locallyIntegrable_finset_sum _ fun i _ => h i
lemma licmul [ProperSpace E] (h : LI f) (k : Continuous g) : LI fun x => g x*f x :=
  locallyIntegrable_iff.2 fun K c => (h.integrableOn_isCompact c).continuousOn_mul k.continuousOn c
variable [IsLocallyFiniteMeasure (volume : Measure E)]
lemma lic (h : Continuous f) : LI f := h.locallyIntegrable
lemma lisub (h : LI f) (c : ℝ) : LI fun x => f x-c := h.sub (lic continuous_const)
lemma Sm.int (h : Sm f) (c : Continuous g) (z : ∀ x, f x = 0 → fderiv ℝ f x = 0 → g x = 0) : Integrable g :=
  c.integrable_of_hasCompactSupport (.intro h.s fun x k => z x (image_eq_zero_of_notMem_tsupport k) (fderiv_of_notMem_tsupport _ k))
lemma Sm.i0 (h : Sm f) : Integrable fun x => f x^2 := h.int (h.c.pow 2) (by simp+contextual)
end
abbrev Cf (n : ℕ) := Fin n → Space
section
variable {n : ℕ}
def ins (i : Fin (n+1)) (y : Space) (z : Cf n) : Cf (n+1) := i.insertNth y z
def rem (i : Fin (n+1)) (x : Cf (n+1)) : Cf n := fun j => x (i.succAbove j)
@[simp] lemma ins_a (i : Fin (n+1)) (y z) : ins i y z i = y := by simp [ins]
@[simp] lemma ins_b (i : Fin (n+1)) (y z j) : ins i y z (i.succAbove j) = z j := by simp [ins]
@[simp] lemma rem_ins (i : Fin (n+1)) (y z) : rem i (ins i y z) = z := by funext j; simp [rem]
lemma ins_rem (i : Fin (n+1)) (y x) : ins i y (rem i x) = Function.update x i y := Fin.insertNth_removeNth (α:=fun _ => Space) i y x
@[fun_prop] lemma ins_sm (i : Fin (n+1)) : ContDiff ℝ ∞ fun p : Space × Cf n => ins i p.1 p.2 := by
  rw [contDiff_pi,i.forall_iff_succAbove]; simp only [ins_a,ins_b]; exact ⟨by fun_prop,fun _ => by fun_prop⟩
lemma ins_hi (i : Fin (n+1)) (F : Cf (n+1) → ℝ) (a) : HI volume F a ↔ HI (volume.prod volume) (fun p : Space × Cf n => F (ins i p.1 p.2)) a := by
  have m := (volume_preserving_piFinSuccAbove (fun _ => Space) i).symm
  --> m : MeasurePreserving (⇑(MeasurableEquiv.piFinSuccAbove (fun x => Space) i).symm) volume volume
  have A := m.integrable_comp_emb (MeasurableEquiv.measurableEmbedding _) (g:=F)
  --> A : Integrable (F ∘ ⇑(MeasurableEquiv.piFinSuccAbove (fun x => Space) i).symm) volume ↔ Integrable F volume
  have B := m.integral_comp' F
  --> B : ∫ (x : Space × (Fin n → Space)), F ((MeasurableEquiv.piFinSuccAbove (fun x => Space) i).symm x) ∂volume = ∫ (y : Fin (n + 1) → Space), F y ∂volume
  exact ⟨fun h => ⟨A.2 h.i,B.trans h.e⟩,fun h => ⟨A.1 h.i,B.symm.trans h.e⟩⟩
lemma HI.zy {F : Cf (n+1) → ℝ} {a} (h : HI volume F a) (i) : HI volume (fun z => ∫ y, F (ins i y z)) a :=
  have k := (ins_hi i F a).1 h
  ⟨k.i.integral_prod_right,(integral_prod_symm _ k.i).symm.trans k.e⟩
lemma HI.yz {F : Cf (n+1) → ℝ} {a} (h : HI volume F a) (i) : HI volume (fun y => ∫ z, F (ins i y z)) a :=
  have k := (ins_hi i F a).1 h
  ⟨k.i.integral_prod_left,(integral_prod _ k.i).symm.trans k.e⟩
lemma HI.ten {f : Space → ℝ} {g : Cf n → ℝ} {a b} (h : HI volume f a) (k : HI volume g b) (i) : HI volume (fun x : Cf (n+1) => f (x i)*g (rem i x)) (a*b) := by
  rw [ins_hi i]; simp only [ins_a,rem_ins]; /-> ⊢ HI (volume.prod volume) (fun p => f p.1 * g p.2) (a * b) -/ exact ⟨h.i.mul_prod k.i,by rw [integral_prod_mul,h.e,k.e]⟩
def dp (ψ : Cf n → ℝ) (i : Fin n) (k : Fin 3) (x : Cf n) : ℝ := fderiv ℝ ψ x (Pi.single i (ee k))
@[fun_prop] lemma dp_cont {ψ : Cf n → ℝ} (h : ContDiff ℝ ∞ ψ) (i k) : Continuous (dp ψ i k) := (h.continuous_fderiv (by simp)).clm_apply continuous_const
lemma fd_aff {E F : Type} [NormedAddCommGroup E] [NormedSpace ℝ E] [NormedAddCommGroup F] [NormedSpace ℝ F] {f : F → ℝ} {g : E → ℝ} (h : ContDiff ℝ ∞ f) (k : ContDiff ℝ ∞ g) {x v y w} (e : ∀ t : ℝ, g (x+t • v) = f (y+t • w)) : fderiv ℝ g x v = fderiv ℝ f y w := by
  rw [←(h.differentiable (by simp) y).lineDeriv_eq_fderiv,←(k.differentiable (by simp) x).lineDeriv_eq_fderiv]; /-> ⊢ lineDeriv ℝ g x v = lineDeriv ℝ f y w -/ simp only [lineDeriv,e]
lemma Sm.sy {ψ : Cf (n+1) → ℝ} (h : Sm ψ) (i z) : Sm fun y => ψ (ins i y z) := h.comp (by fun_prop) fun y => by simpa using norm_le_pi_norm (ins i y z) i
lemma Sm.sz {ψ : Cf (n+1) → ℝ} (h : Sm ψ) (i y) : Sm fun z => ψ (ins i y z) := h.comp (by fun_prop) fun z => (pi_norm_le_iff_of_nonneg (norm_nonneg _)).2 fun j => by simpa using norm_le_pi_norm (ins i y z) (i.succAbove j)
lemma Sm.dy {ψ : Cf (n+1) → ℝ} (h : Sm ψ) (i z k y) : pd (fun y => ψ (ins i y z)) k y = dp ψ i k (ins i y z) :=
  fd_aff h.d (h.sy i z).d fun t => by congr 1; rw [funext_iff,i.forall_iff_succAbove]; /-> ⊢ ins i (y + t • ee k) z i = (ins i y z + t • Pi.single i (ee k)) i ∧ ∀ (i_1 : Fin n), ins i (y + t • ee k) z (i.succAbove i_1) = (ins i y z + t • Pi.single i (ee k)) (i.succAbove i_1) -/ simp
lemma Sm.dz {ψ : Cf (n+1) → ℝ} (h : Sm ψ) (i y j k z) : dp (fun z => ψ (ins i y z)) j k z = dp ψ (i.succAbove j) k (ins i y z) :=
  fd_aff h.d (h.sz i y).d fun t => by congr 1; rw [funext_iff,i.forall_iff_succAbove]; /-> ⊢ ins i y (z + t • Pi.single j (ee k)) i = (ins i y z + t • Pi.single (i.succAbove j) (ee k)) i ∧ ∀ (i_1 : Fin n), ins i y (z + t • Pi.single j (ee k)) (i.succAbove i_1) = (ins i y z + t • Pi.single (i.succAbove j) (ee k)) (i.succAbove i_1) -/ simp [Pi.single_apply]
lemma HD.ev {f : Space → ℝ} (h : ContDiff ℝ ∞ f) (x : Cf n) (i j k) : HD (fun x : Cf n => f (x j)) x (Pi.single i (ee k)) (if j=i then pd f k (x i) else 0) :=
  ⟨_,(h.differentiable (by simp) (x j)).hasFDerivAt.comp x (hasFDerivAt_apply j x),by by_cases e : j=i <;> simp [e,pd]⟩
def kk : Space → ℝ := (Metric.closedBall 0 1).indicator fun y => 1/‖y‖
lemma kk_i : Integrable kk := (integrable_indicator_iff measurableSet_closedBall).2 <|
  (locallyIntegrable_of_norm_le_rpow (μ:=volume) (f:=fun y : Space => 1/‖y‖) (C:=1) (α:=1) (by simp) (by simp) (by simp [rpow_neg_one]) (Measurable.aestronglyMeasurable (by fun_prop))).integrableOn_isCompact (isCompact_closedBall _ _)
lemma kk_nn (y) : 0 ≤ kk y := indicator_nonneg (fun _ _ => by positivity) _
lemma kk_le (y) : 1/‖y‖ ≤ kk y+1 := by
  by_cases h : ‖y‖ ≤ 1 <;> simp [kk,h]
  exact inv_le_one_of_one_le₀ (by linarith)
lemma li_inv (c : Space) : LI fun y : Space => 1/‖y-c‖ :=
  (liadd (kk_i.comp_sub_right c).locallyIntegrable (lic (continuous_const (y:=1)))).mono (Measurable.aestronglyMeasurable (by fun_prop)) (.of_forall fun y => by rw [norm_of_nonneg (by positivity)]; exact (kk_le _).trans (le_abs_self _))
lemma BI.coul {f} (h : BI f) : ∃ M, ∀ c : Space, Integrable (fun y => f y*(1/‖y-c‖)) ∧ ∫ y, ‖f y*(1/‖y-c‖)‖ ≤ M := by
  obtain ⟨C,b⟩ := h.b
  --> C : ℝ;  b : ∀ (y : Space), ‖f y‖ ≤ C
  refine ⟨C*(∫ y, kk y)+∫ y, ‖f y‖,fun c => ?_⟩
  --> c : Space  ⊢ … ∧ … ≤ (C * ∫ (y : Space), kk y) + ∫ (y : Space), ‖f y‖
  have H := ((HI.mk (kk_i.comp_sub_right c) (integral_sub_right_eq_self kk c)).mul C).add h.i.norm.hi
  --> H : HI volume (fun x => C * kk (x - c) + ‖f x‖) (C * ∫ (x : Space), kk x ∂volume + ∫ (x : Space), ‖f x‖)
  have B (y) : ‖f y*(1/‖y-c‖)‖ ≤ C*kk (y-c)+‖f y‖ := by
    rw [norm_mul,norm_of_nonneg (r:=1/‖y-c‖) (by positivity)]; /-> ⊢ ‖f y‖ * (1 / ‖y - c‖) ≤ C * kk (y - c) + ‖f y‖ -/ nlinarith [kk_le (y-c),kk_nn (y-c),b y,norm_nonneg (f y)]
  have := h.c
  --> this : Continuous f
  have I := H.i.mono' (Measurable.aestronglyMeasurable (by fun_prop)) (.of_forall B)
  --> I : Integrable (fun x => f x * (1 / ‖x - c‖)) volume
  exact ⟨I,I.norm.hi.le H B⟩
lemma prod_hi {f : Fin n → Space → ℝ} (h : ∀ i, Integrable (f i)) : HI volume (fun x : Cf n => ∏ i, f i (x i)) (∏ i, ∫ y, f i y) :=
  ⟨Integrable.fintype_prod h,integral_fintype_prod_volume_eq_prod f⟩
lemma prod_hi1 {f : Fin n → Space → ℝ} (h : ∀ i, Integrable (f i)) {w : Space → ℝ} (hw : Integrable w) (i) : HI volume (fun x : Cf n => w (x i)*∏ j ∈ Finset.univ.erase i, f j (x j)) ((∫ y, w y)*∏ j ∈ Finset.univ.erase i, ∫ y, f j y) := by
  refine (prod_hi (f:=fun j => if j=i then w else f j) fun j => by split_ifs; exacts [hw,h j]).cg (fun x => ?_) ?_
  --> x : Cf n
  --> ⊢ ∏ i_1, (if i_1 = i then w else f i_1) (x i_1) = w (x i) * ∏ j ∈ Finset.univ.erase i, f j (x j)
  all_goals
    rw [←Finset.mul_prod_erase _ _ (Finset.mem_univ i),if_pos rfl]; congr 1
    exact Finset.prod_congr rfl fun j hj => by rw [if_neg (Finset.ne_of_mem_erase hj)]
def DD (f g : Space → ℝ) : ℝ := ∫ x, f x*∫ y, g y*(1/‖y-x‖)
lemma prod_hi2 {f : Fin (n+1) → Space → ℝ} (h : ∀ i, BI (f i)) {i j} (e : j ≠ i) : HI volume (fun x : Cf (n+1) => (∏ k, f k (x k))*(1/‖x i-x j‖)) (DD (f i) (f j)*∏ k ∈ (Finset.univ.erase i).erase j, ∫ y, f k y) := by
  obtain ⟨j,rfl⟩ := Fin.exists_succAbove_eq e
  --> j : Fin n;  e : i.succAbove j ≠ i
  --> ⊢ HI volume (fun x => (∏ k, f k (x k)) * (1 / ‖x i - x (i.succAbove j)‖)) (DD (f i) (f (i.succAbove j)) * ∏ k ∈ (Finset.univ.erase i).erase (i.succAbove j), ∫ (y : Space), f k y)
  have c := fun i => (h i).c
  --> c : ∀ (i : Fin (n + 1)), Continuous (f i)
  have E (y z) : (∏ k, f k (ins i y z k))*(1/‖ins i y z i-ins i y z (i.succAbove j)‖) = (∏ k, f (i.succAbove k) (z k))*(f i y*(1/‖y-z j‖)) := by
    rw [Fin.prod_univ_succAbove _ i]; simp only [ins_a,ins_b]; /-> ⊢ (f i y * ∏ x, f (i.succAbove x) (z x)) * (1 / ‖y - z j‖) = (∏ x, f (i.succAbove x) (z x)) * (f i y * (1 / ‖y - z j‖)) -/ ring
  have I : Integrable (fun x : Cf (n+1) => (∏ k, f k (x k))*(1/‖x i-x (i.succAbove j)‖)) := by
    refine ((ins_hi i _ _).2 (Integrable.hi ?_)).i
    --> ⊢ Integrable (fun p => (∏ k, f k (ins i p.1 p.2 k)) * (1 / ‖ins i p.1 p.2 i - ins i p.1 p.2 (i.succAbove j)‖)) (volume.prod volume)
    simp only [E]
    --> ⊢ Integrable (fun p => (∏ k, f (i.succAbove k) (p.2 k)) * (f i p.1 * (1 / ‖p.1 - p.2 j‖))) (volume.prod volume)
    obtain ⟨M,m⟩ := (h i).coul
    --> M : ℝ
    --> m : ∀ (c : Space), Integrable (fun y => f i y * (1 / ‖y - c‖)) volume ∧ ∫ (y : Space), ‖f i y * (1 / ‖y - c‖)‖ ≤ M
    have ms : AEStronglyMeasurable (fun p : Space × Cf n => (∏ k, f (i.succAbove k) (p.2 k))*(f i p.1*(1/‖p.1-p.2 j‖))) (volume.prod volume) := Measurable.aestronglyMeasurable ((Continuous.measurable (by fun_prop)).mul (((c i).measurable.comp measurable_fst).mul (by fun_prop)))
    refine (integrable_prod_iff' ms).2 ⟨.of_forall fun z => by dsimp only; exact (m _).1.const_mul _,?_⟩
    --> ⊢ Integrable (fun y => ∫ (x : Space), ‖(∏ k, f (i.succAbove k) ((x, y).2 k)) * (f i (x, y).1 * (1 / ‖(x, y).1 - (x, y).2 j‖))‖) volume
    refine ((prod_hi fun k => (h (i.succAbove k)).i).i.norm.mul_const M).mono' ms.norm.prod_swap.integral_prod_right' (.of_forall fun z => ?_)
    --> z : Cf n
    --> ⊢ ‖∫ (x : Space), ‖(∏ k, f (i.succAbove k) ((x, z).2 k)) * (f i (x, z).1 * (1 / ‖(x, z).1 - (x, z).2 j‖))‖‖ ≤ ‖∏ i_1, f (i.succAbove i_1) (z i_1)‖ * M
    rw [norm_of_nonneg (by positivity)]; simp only [norm_mul (∏ k, f (i.succAbove k) (z k)),integral_const_mul]
    --> ⊢ ‖∏ x, f (i.succAbove x) (z x)‖ * ∫ (a : Space), ‖f i a * (1 / ‖a - z j‖)‖ ≤ ‖∏ x, f (i.succAbove x) (z x)‖ * M
    exact mul_le_mul_of_nonneg_left (m _).2 (norm_nonneg _)
  refine ⟨I,?_⟩
  --> ⊢ ∫ (x : Cf (n + 1)), … = DD (f i) (f (i.succAbove j)) * …
  rw [←(I.hi.yz i).e,DD,←integral_mul_const]; congr 1; funext y
  --> y : Space
  --> ⊢ ∫ (z : Cf n), (∏ k, f k (ins i y z k)) * (1 / ‖ins i y z i - ins i y z (i.succAbove j)‖) = (f i y * ∫ (y_1 : Space), f (i.succAbove j) y_1 * (1 / ‖y_1 - y‖)) * …
  refine (((prod_hi1 (fun k => (h (i.succAbove k)).i) ((h (i.succAbove j)).coul.choose_spec y).1 j).mul (f i y)).cg (fun z => ?_) ?_).e
  --> z : Cf n
  --> ⊢ f i y * (f (i.succAbove j) (z j) * (1 / ‖z j - y‖) * ∏ j ∈ Finset.univ.erase j, f (i.succAbove j) (z j)) = …
  · rw [E,←Finset.mul_prod_erase _ _ (Finset.mem_univ j),norm_sub_rev]; /-> ⊢ f i y * (f (i.succAbove j) (z j) * (1 / ‖y - z j‖) * …) = (f (i.succAbove j) (z j) * ∏ x ∈ Finset.univ.erase j, f (i.succAbove x) (z x)) * (f i y * (1 / ‖y - z j‖)) -/ ring
  --> ⊢ f i y * ((∫ (y_1 : Space), …) * ∏ j ∈ Finset.univ.erase j, ∫ (y : Space), f (i.succAbove j) y) = (f i y * ∫ (y_1 : Space), f (i.succAbove j) y_1 * (1 / ‖y_1 - y‖)) * …
  · have : (Finset.univ.erase i).erase (i.succAbove j) = (Finset.univ.erase j).image i.succAbove := by
      rw [Finset.image_erase Fin.succAbove_right_injective]; congr 1; ext k; /-> k : Fin (n + 1)  ⊢ k ∈ Finset.univ.erase i ↔ k ∈ Finset.image i.succAbove Finset.univ -/ simp
    rw [this,Finset.prod_image Fin.succAbove_right_injective.injOn]; /-> ⊢ … = … * ∏ x ∈ Finset.univ.erase j, ∫ (y : Space), f (i.succAbove x) y -/ ring
lemma li_pair (i j : Fin (n+1)) : LI fun x : Cf (n+1) => 1/‖x i-x j‖ := by
  by_cases e : j=i
  --> e : j = i
  · simp only [e,sub_self]; /-> ⊢ LI fun x => 1 / ‖0‖ -/ exact lic continuous_const
  --> e : ¬j = i
  have p (x : Cf (n+1)) : ∏ k, Gs 1 0 (x k) ≠ 0 := by unfold Gs gs; /-> ⊢ ∏ k, rexp (-‖x k - 0‖ ^ 2 / 1) / √(π * 1) ^ 3 ≠ 0 -/ positivity
  have c := (Gs_sm 1 0).continuous
  --> c : Continuous (Gs 1 0)
  have := licmul (prod_hi2 (fun _ => Gs_BI one_pos 0) e).i.locallyIntegrable (g:=fun x : Cf (n+1) => (∏ k, Gs 1 0 (x k))⁻¹) (Continuous.inv₀ (by fun_prop) p)
  --> this : LI fun x => (∏ k, Gs 1 0 (x k))⁻¹ * ((∏ k, Gs 1 0 (x k)) * (1 / ‖x i - x j‖))
  simpa only [inv_mul_cancel_left₀ (p _)] using this
lemma li_ev {V : Space → ℝ} (h : LI V) (i : Fin (n+1)) : LI fun x : Cf (n+1) => V (x i) := by
  intro x
  --> x : Cf (n + 1)  ⊢ IntegrableAtFilter (fun x => V (x i)) (𝓝 x) volume
  have A := (integrable_indicator_iff measurableSet_closedBall).2 (h.integrableOn_isCompact (isCompact_closedBall (x i) 1))
  --> A : Integrable ((Metric.closedBall (x i) 1).indicator V) volume
  have B := (integrable_indicator_iff measurableSet_closedBall).2 ((lic (continuous_const (y:=1))).integrableOn_isCompact (isCompact_closedBall (rem i x) 1))
  --> B : Integrable ((Metric.closedBall (rem i x) 1).indicator fun x => 1) volume
  refine ⟨_,Metric.closedBall_mem_nhds x one_pos,(A.hi.ten B.hi i).i.integrableOn.congr_fun (fun y hy => ?_) measurableSet_closedBall⟩
  --> y : Cf (n + 1);  hy : y ∈ Metric.closedBall x 1
  --> ⊢ (fun x_1 => (Metric.closedBall (x i) 1).indicator V (x_1 i) * (Metric.closedBall (rem i x) 1).indicator (fun x => 1) (rem i x_1)) y = V (y i)
  have k := (dist_pi_le_iff zero_le_one).1 hy
  --> k : ∀ (b : Fin (n + 1)), dist (y b) (x b) ≤ 1
  dsimp only
  --> ⊢ … V (y i) * … (fun x => 1) (rem i y) = V (y i)
  rw [indicator_of_mem (Metric.mem_closedBall.2 (k i)),indicator_of_mem (by exact (dist_pi_le_iff zero_le_one).2 fun j => k _),mul_one]
def ax (z : ℝ) : Space := !₂[0,0,z]
def vv (y : Space) : ℝ := -6*(1/‖y-ax (-1.274)‖+1/‖y-ax 1.274‖)
lemma li_vv : LI vv := limul (liadd (li_inv _) (li_inv _)) _
def Cl (x : Cf n) : ℝ := ∑ i, vv (x i)+1/2*∑ i, ∑ j, 1/‖x i-x j‖
lemma Cl_eq (x : Cf n) : Cl x = ∑ i, vv (x i)+∑ i, ∑ j ∈ Finset.Iio i, 1/‖x i-x j‖ := by
  rw [Cl,sum_sym _ fun i j => by rw [norm_sub_rev]]; /-> ⊢ ∑ i, vv (x i) + 1 / 2 * (2 * ∑ i, ∑ j < i, 1 / ‖x i - x j‖ + ∑ i, 1 / ‖x i - x i‖) = … -/ simp
lemma li_Cl : LI (Cl (n:=n+1)) := liadd (lisum (li_ev li_vv)) (limul (lisum fun i => lisum (li_pair i)) _)
lemma Cl_rem (i) (x : Cf (n+1)) : Cl x = Cl (rem i x)+vv (x i)+∑ j, 1/‖x i-rem i x j‖ := by
  simp only [Cl,Fin.sum_univ_succAbove _ i,rem,Finset.sum_add_distrib,sub_self,norm_zero,div_zero]
  --> ⊢ vv (x i) + ∑ i_1, vv (x (i.succAbove i_1)) + 1 / 2 * (0 + ∑ i_1, 1 / ‖x i - x (i.succAbove i_1)‖ + (∑ x_1, 1 / ‖x (i.succAbove x_1) - x i‖ + ∑ x_1, ∑ i_1, 1 / ‖x (i.succAbove x_1) - x (i.succAbove i_1)‖)) = ∑ i_1, vv (x (i.succAbove i_1)) + 1 / 2 * ∑ x_1, ∑ i_1, 1 / ‖x (i.succAbove x_1) - x (i.succAbove i_1)‖ + vv (x i) + ∑ i_1, 1 / ‖x i - x (i.succAbove i_1)‖
  simp only [fun j => norm_sub_rev (x (i.succAbove j)) (x i)]; /-> ⊢ … + 1 / 2 * (… + (∑ x_1, 1 / ‖x i - x (i.succAbove x_1)‖ + …)) = … -/ ring
def kin (ψ : Cf n → ℝ) (i : Fin n) (x : Cf n) : ℝ := (∑ k, dp ψ i k x^2)/2
def en (V ψ : Cf n → ℝ) (x : Cf n) : ℝ := ∑ i, kin ψ i x+V x*ψ x^2
lemma Sm.ik {ψ : Cf n → ℝ} (h : Sm ψ) (i) : Integrable (kin ψ i) := h.int (by have := h.d; unfold kin; fun_prop) (by simp+contextual [kin,dp])
lemma Sm.ie {V ψ : Cf n → ℝ} (h : Sm ψ) (k : LI V) : Integrable (en V ψ) := (integrable_finset_sum _ fun i _ => h.ik i).add (h.i2 k)
def QQ (E : ℝ) (ψ : Cf n → ℝ) : ℝ := ∫ x, en (fun x => Cl x-E) ψ x
lemma Sm.q {ψ : Cf (n+1) → ℝ} (h : Sm ψ) (E) : HI volume (en (fun x => Cl x-E) ψ) (QQ E ψ) := (h.ie (lisub li_Cl E)).hi
lemma Sm.qs {ψ : Cf (n+1) → ℝ} (h : Sm ψ) (E) : QQ E ψ = QQ 0 ψ-E*∫ x, ψ x^2 := (((h.q 0).sub (h.i0.hi.mul E)).cg (fun x => by unfold en; ring) rfl).e
def Anti (s : Fin n → ℕ) (ψ : Cf n → ℝ) : Prop := ∀ i j, i ≠ j → s i = s j → ∀ x, ψ (x ∘ Equiv.swap i j) = -ψ x
lemma Anti.sz {s} {ψ : Cf (n+1) → ℝ} (h : Anti s ψ) (i : Fin (n+1)) (y) : Anti (fun j => s (i.succAbove j)) fun z => ψ (ins i y z) := by
  intro j k a b z
  --> j k : Fin n;  a : j ≠ k;  b : (fun j => s (i.succAbove j)) j = (fun j => s (i.succAbove j)) k
  --> z : Fin n → Space  ⊢ (fun z => ψ (ins i y z)) (z ∘ ⇑(Equiv.swap j k)) = -(fun z => ψ (ins i y z)) z
  dsimp only
  --> ⊢ ψ (ins i y (z ∘ ⇑(Equiv.swap j k))) = -ψ (ins i y z)
  rw [←h _ _ (Fin.succAbove_right_injective.ne a) b]; congr 1
  --> ⊢ ins i y (z ∘ ⇑(Equiv.swap j k)) = ins i y z ∘ ⇑(Equiv.swap (i.succAbove j) (i.succAbove k))
  rw [funext_iff,i.forall_iff_succAbove]
  --> ⊢ ins i y (z ∘ ⇑(Equiv.swap j k)) i = (ins i y z ∘ …) i ∧ ∀ (i_1 : Fin n), ins i y (z ∘ ⇑(Equiv.swap j k)) (i.succAbove i_1) = (ins i y z ∘ ⇑(Equiv.swap (i.succAbove j) (i.succAbove k))) (i.succAbove i_1)
  simp [Equiv.swap_apply_of_ne_of_ne,Fin.succAbove_right_injective.swap_apply]
lemma csi {α : Type} [MeasurableSpace α] {μ : Measure α} {f g : α → ℝ} (h : MemLp f 2 μ) (k : MemLp g 2 μ) : (∫ x, f x*g x ∂μ)^2 ≤ (∫ x, f x^2 ∂μ)*∫ x, g x^2 ∂μ := by
  have I : Integrable (fun x => f x*g x) μ := h.integrable_mul k
  have := discrim_le_zero (a:=∫ x, f x^2 ∂μ) (b:=2*∫ x, f x*g x ∂μ) (c:=∫ x, g x^2 ∂μ) fun t => by
    have := (((h.integrable_sq.hi.mul (t*t)).add (I.hi.mul (2*t))).add k.integrable_sq.hi).nn fun x => by nlinarith [sq_nonneg (t*f x+g x)]
    linarith
  unfold discrim at this; linarith
lemma pauli0 {s} {ψ : Cf n → ℝ} (h : Sm ψ) (A : Anti s ψ) {φ : Space → ℝ} (m : Measurable φ) (L : MemLp φ 2) {i j} (a : i ≠ j) (b : s i = s j) (x : Cf n) :
    ∫ y, ∫ w, φ y*φ w*ψ (Function.update (Function.update x i y) j w) = 0 := by
  have S : Sm fun p : Space × Space => ψ (Function.update (Function.update x i p.1) j p.2) := by
    refine h.comp (contDiff_pi.2 fun k => ?_) fun p => max_le (le_trans (by simp [a]) (norm_le_pi_norm _ i)) (le_trans (by simp) (norm_le_pi_norm _ j))
    --> k : Fin n  ⊢ ContDiff ℝ ∞ fun x_1 => Function.update (Function.update x i x_1.1) j x_1.2 k
    simp only [Function.update_apply]; /-> ⊢ ContDiff ℝ ∞ fun x_1 => if k = j then x_1.2 else if k = i then x_1.1 else x k -/ split_ifs <;> fun_prop
  have M : MemLp (fun p : Space × Space => φ p.1*φ p.2) 2 (volume.prod volume) := (memLp_two_iff_integrable_sq (Measurable.aestronglyMeasurable (by fun_prop))).2 (by simpa only [mul_pow] using L.integrable_sq.mul_prod L.integrable_sq)
  have W := integral_integral_swap (f:=fun y w => φ y*φ w*ψ (Function.update (Function.update x i y) j w)) (M.integrable_mul (q:=2) (S.c.memLp_of_hasCompactSupport S.s))
  --> W : ∫ (x_1 : Space), ∫ (y : Space), φ x_1 * φ y * ψ (Function.update (Function.update x i x_1) j y) ∂volume ∂volume = ∫ (y : Space), ∫ (x_1 : Space), φ x_1 * φ y * ψ (Function.update (Function.update x i x_1) j y) ∂volume ∂volume
  refine self_eq_neg.1 (W.trans ?_)
  --> ⊢ ∫ (y : Space), ∫ (x_1 : Space), φ x_1 * φ y * ψ (Function.update (Function.update x i x_1) j y) ∂volume ∂volume = -…
  simp only [←integral_neg]; congr 1; funext y; congr 1; funext w
  --> y w : Space  ⊢ φ w * φ y * ψ (Function.update (Function.update x i w) j y) = -(φ y * φ w * …)
  rw [←mul_neg,←A i j a b,mul_comm (φ w)]; congr 2; funext k
  --> k : Fin n
  --> ⊢ Function.update (Function.update x i w) j y k = (Function.update (Function.update x i y) j w ∘ ⇑(Equiv.swap i j)) k
  simp only [Function.comp,Function.update_apply,Equiv.swap_apply_def]; /-> ⊢ (if k = j then y else if k = i then w else x k) = if (if k = i then j else if k = j then i else k) = j then w else if (if k = i then j else if k = j then i else k) = i then y else x (if k = i then j else if k = j then i else k) -/ grind
lemma pauli1 {s} {ψ : Cf (n+1) → ℝ} (h : Sm ψ) (A : Anti s ψ) (hs : ∀ i, s i<2) {φ : Space → ℝ} (m : Measurable φ) (L : MemLp φ 2) :
    ∃ o : Fin (n+1) → ℝ, (∀ i, HI volume (fun z => (∫ y, φ y*ψ (ins i y z))^2) (o i)) ∧ ∑ i, o i ≤ 2*((∫ y, φ y^2)*∫ x, ψ x^2) := by
  let b (i z) := ∫ y, φ y*ψ (ins i y z)
  have bm (i) : Measurable (b i) := (StronglyMeasurable.integral_prod_left' (μ:=volume) ((m.comp measurable_fst).mul (h.c.comp (ins_sm i).continuous).measurable).stronglyMeasurable).measurable
  have bc (i z) : b i z^2 ≤ _ := csi L ((h.sy i z).c.memLp_of_hasCompactSupport (h.sy i z).s)
  --> bc : ∀ (i : Fin (n + 1)) (z : Cf n), b i z ^ 2 ≤ (∫ (x : Space), φ x ^ 2) * ∫ (x : Space), ψ (ins i x z) ^ 2
  have bi (i) : Integrable fun z => b i z^2 := ((h.i0.hi.zy i).i.const_mul _).mono' ((bm i).pow_const 2).aestronglyMeasurable (.of_forall fun z => (norm_of_nonneg (sq_nonneg _)).trans_le (bc i z))
  let o (i) := ∫ z, b i z^2
  refine ⟨o,fun i => (bi i).hi,?_⟩
  --> ⊢ ∑ i, o i ≤ 2 * ((∫ (y : Space), φ y ^ 2) * ∫ (x : Cf (n + 1)), ψ x ^ 2)
  have LN := L.integrable_sq.hi
  --> LN : HI volume (fun x => φ x ^ 2) (∫ (x : Space), φ x ^ 2)
  generalize ∫ y, φ y^2 = N at *
  --> N : ℝ;  bc : ∀ (i : Fin (n + 1)) (z : Cf n), b i z ^ 2 ≤ N * ∫ (x : Space), ψ (ins i x z) ^ 2
  --> LN : HI volume (fun x => φ x ^ 2) N  ⊢ ∑ i, o i ≤ 2 * (N * ∫ (x : Cf (n + 1)), ψ x ^ 2)
  rcases (LN.nn fun _ => sq_nonneg _).eq_or_lt with e|e
  --> e : 0 = N
  · subst e; simp at bc; /-> LN : HI volume (fun x => φ x ^ 2) 0;  bc : ∀ (i : Fin (n + 1)) (z : Cf n), b i z = 0  ⊢ ∑ i, o i ≤ 2 * (0 * ∫ (x : Cf (n + 1)), ψ x ^ 2) -/ simp [o,bc]
  --> e : 0 < N
  let p (i) (x : Cf (n+1)) := φ (x i)*b i (rem i x)
  have pp (i) : HI volume (fun x => p i x^2) (N*o i) := (LN.ten (bi i).hi i).cg (fun x => by simp only [p]; ring) rfl
  have pL (i) : MemLp (p i) 2 := (memLp_two_iff_integrable_sq ((m.comp (measurable_pi_apply i)).mul ((bm i).comp (by unfold rem; fun_prop : Measurable (rem i)))).aestronglyMeasurable).2 (pp i).i
  have pψ (i) : HI volume (fun x => p i x*ψ x) (o i) := by
    have I : Integrable fun x => p i x*ψ x := (pL i).integrable_mul (q:=2) (h.c.memLp_of_hasCompactSupport h.s)
    refine ⟨I,(I.hi.zy i).e.symm.trans (integral_congr_ae (.of_forall fun z => ?_))⟩
    --> z : Cf n  ⊢ (fun x => ∫ (y : Space), p i (ins i y x) * ψ (ins i y x)) z = (fun z => b i z ^ 2) z
    simp only [p,ins_a,rem_ins,mul_right_comm _ (b i z),integral_mul_const,sq]; /-> ⊢ (∫ (a : Space), φ a * ψ (ins i a z)) * b i z = b i z * b i z -/ rfl
  have po (i j) (c : s i = s j) : HI volume (fun x => p i x*p j x) (if i=j then N*o i else 0) := by
    split_ifs with a
    --> a : i = j  ⊢ HI volume (fun x => p i x * p j x) (N * o i)
    · subst a; /-> c : s i = s i  ⊢ HI volume (fun x => p i x * p i x) (N * o i) -/ simpa only [sq] using pp i
    --> a : ¬i = j  ⊢ HI volume (fun x => p i x * p j x) 0
    have I : Integrable fun x => p i x*p j x := (pL i).integrable_mul (pL j)
    refine ⟨I,(I.hi.zy i).e.symm.trans (integral_eq_zero_of_ae (.of_forall fun z => ?_))⟩
    --> z : Cf n  ⊢ (fun x => ∫ (y : Space), p i (ins i y x) * p j (ins i y x)) z = 0 z
    refine Eq.trans ?_ (mul_eq_zero_of_right (b i z*φ (ins i 0 z j)) (pauli0 h A m L a c (ins i 0 z)))
    --> ⊢ … = b i z * φ (ins i 0 z j) * ∫ (y : Space) (w : Space), φ y * φ w * ψ (Function.update (Function.update (ins i 0 z) i y) j w)
    rw [←integral_const_mul]; refine integral_congr_ae (.of_forall fun y => ?_)
    --> y : Space
    --> ⊢ (fun y => p i (ins i y z) * p j (ins i y z)) y = (fun a => b i z * φ (ins i 0 z j) * ∫ (w : Space), φ a * φ w * ψ (Function.update (Function.update (ins i 0 z) i a) j w)) y
    obtain ⟨j,rfl⟩ := Fin.exists_succAbove_eq (Ne.symm a)
    --> j : Fin n;  c : s i = s (i.succAbove j);  a : ¬i = i.succAbove j
    --> I : Integrable (fun x => p i x * p (i.succAbove j) x) volume
    --> ⊢ (fun y => p i (ins i y z) * p (i.succAbove j) (ins i y z)) y = (fun a => b i z * φ (ins i 0 z (i.succAbove j)) * ∫ (w : Space), φ a * φ w * ψ (Function.update (Function.update (ins i 0 z) i a) (i.succAbove j) w)) y
    simp only [←ins_rem,p,ins_a,ins_b,rem_ins,mul_assoc,integral_const_mul,b]; /-> ⊢ φ y * ((∫ (y : Space), φ y * ψ (ins i y z)) * (φ (z j) * ∫ (y_1 : Space), φ y_1 * ψ (ins (i.succAbove j) y_1 (rem (i.succAbove j) (ins i y z))))) = (∫ (y : Space), φ y * ψ (ins i y z)) * (φ (z j) * (φ y * ∫ (a : Space), φ a * ψ (ins (i.succAbove j) a (rem (i.succAbove j) (ins i y z))))) -/ ring
  have K (t : ℕ) : ∑ i ∈ Finset.univ.filter (s · = t), o i ≤ N*∫ x, ψ x^2 := by
    set S := Finset.univ.filter (s · = t)
    --> ⊢ ∑ i ∈ S, o i ≤ N * ∫ (x : Cf (n + 1)), ψ x ^ 2
    have := (((HI.sum S fun i hi => HI.sum S fun j hj => po i j ((Finset.mem_filter.1 hi).2.trans (Finset.mem_filter.1 hj).2.symm)).sub ((HI.sum S fun i _ => pψ i).mul (2*N))).add (h.i0.hi.mul (N^2))).nn fun x => by
      --> x : Cf (n + 1)
      --> ⊢ 0 ≤ ∑ i ∈ S, ∑ i_1 ∈ S, p i x * p i_1 x - 2 * N * ∑ i ∈ S, p i x * ψ x + N ^ 2 * ψ x ^ 2
      simp only [←Finset.mul_sum,←Finset.sum_mul]; /-> ⊢ 0 ≤ (∑ i ∈ S, p i x) * ∑ i ∈ S, p i x - 2 * N * ((∑ i ∈ S, p i x) * ψ x) + N ^ 2 * ψ x ^ 2 -/ nlinarith only [sq_nonneg (∑ i ∈ S, p i x-N*ψ x)]
    --> this : 0 ≤ (∑ i ∈ S, ∑ i_1 ∈ S, if i = i_1 then N * o i else 0) - 2 * N * ∑ i ∈ S, o i + N ^ 2 * ∫ (x : Cf (n + 1)), ψ x ^ 2
    simp only [Finset.sum_ite_eq,Finset.sum_ite_mem,Finset.inter_self,←Finset.mul_sum] at this
    --> this : 0 ≤ N * ∑ i ∈ S, o i - 2 * N * ∑ i ∈ S, o i + N ^ 2 * ∫ (x : Cf (n + 1)), ψ x ^ 2
    nlinarith only [this,e]
  rw [←Finset.sum_fiberwise_of_maps_to (t:=Finset.range 2) (g:=s) (fun i _ => Finset.mem_range.2 (hs i))]
  --> ⊢ ∑ j ∈ Finset.range 2, ∑ i with s i = j, o i ≤ 2 * (N * ∫ (x : Cf (n + 1)), ψ x ^ 2)
  exact (Finset.sum_le_sum fun t _ => K t).trans (by simp)
def Low (Q : (Space → ℝ) → ℝ) (tr : ℝ) : Prop := ∃ (ι : Type) (_ : Fintype ι) (φ : ι → Space → ℝ), (∀ k, Measurable (φ k) ∧ MemLp (φ k) 2) ∧ ∑ k, ∫ y, φ k y^2 ≤ tr ∧ ∀ u, Sm u → 0 ≤ Q u+∑ k, (∫ y, φ k y*u y)^2
lemma Low.mono {Q R tr} (h : Low Q tr) (k : ∀ u, Sm u → Q u ≤ R u) : Low R tr := by
  obtain ⟨ι,I,φ,a,b,c⟩ := h; /-> ι : Type;  I : Fintype ι;  φ : ι → Space → ℝ;  a : ∀ (k : ι), Measurable (φ k) ∧ MemLp (φ k) 2 volume;  b : ∑ k, ∫ (y : Space), φ k y ^ 2 ≤ tr;  c : ∀ (u : Space → ℝ), Sm u → 0 ≤ Q u + ∑ k, (∫ (y : Space), φ k y * u y) ^ 2 -/ exact ⟨ι,I,φ,a,b,fun u h => by linarith [c u h,k u h]⟩
lemma lift {s} {ψ : Cf (n+1) → ℝ} (h : Sm ψ) (A : Anti s ψ) (hs : ∀ i, s i<2) (d : Space → ℝ → (Fin 3 → ℝ) → ℝ) {tr} (L : Low (fun u => ∫ y, d y (u y) fun k => pd u k y) tr)
    (I : ∀ i, Integrable fun x : Cf (n+1) => d (x i) (ψ x) fun k => dp ψ i k x) : ∃ a, HI volume (fun x : Cf (n+1) => ∑ i, d (x i) (ψ x) fun k => dp ψ i k x) a ∧ 0 ≤ a+2*tr*∫ x, ψ x^2 := by
  refine ⟨_,HI.fsum fun i => (I i).hi,?_⟩
  --> ⊢ 0 ≤ ∑ i, ∫ (x : Cf (n + 1)), d (x i) (ψ x) fun k => dp ψ i k x ∂volume + 2 * tr * ∫ (x : Cf (n + 1)), ψ x ^ 2
  obtain ⟨ι,_,φ,a,b,c⟩ := L
  --> ι : Type;  w✝ : Fintype ι;  φ : ι → Space → ℝ;  a : ∀ (k : ι), Measurable (φ k) ∧ MemLp (φ k) 2 volume
  --> b : ∑ k, ∫ (y : Space), φ k y ^ 2 ≤ tr
  --> c : ∀ (u : Space → ℝ), Sm u → 0 ≤ (fun u => ∫ (y : Space), d y (u y) fun k => pd u k y) u + ∑ k, (∫ (y : Space), φ k y * u y) ^ 2
  choose o p q using fun k => pauli1 h A hs (a k).1 (a k).2
  --> o : ι → Fin (n + 1) → ℝ
  --> p : ∀ (k : ι) (i : Fin (n + 1)), HI volume (fun z => (∫ (y : Space), φ k y * ψ (ins i y z)) ^ 2) (o k i)
  --> q : ∀ (k : ι), ∑ i, o k i ≤ 2 * ((∫ (y : Space), φ k y ^ 2) * ∫ (x : Cf (n + 1)), ψ x ^ 2)
  have K := Finset.sum_nonneg (s:=.univ) fun i _ => (((I i).hi.zy i).add (HI.fsum fun k => p k i)).nn fun z => by simpa only [h.dy,ins_a] using c _ (h.sy i z)
  --> K : 0 ≤ ∑ i, (∫ (x : Cf (n + 1)), d (x i) (ψ x) fun k => dp ψ i k x ∂volume + ∑ i_1, o i_1 i)
  rw [Finset.sum_add_distrib,Finset.sum_comm] at K
  --> K : 0 ≤ ∑ x, ∫ (x_1 : Cf (n + 1)), d (x_1 x) (ψ x_1) fun k => dp ψ x k x_1 ∂volume + ∑ y, ∑ x, o y x
  have M := Finset.sum_le_sum (s:=.univ) fun k _ => q k
  --> M : ∑ i, ∑ i_1, o i i_1 ≤ ∑ i, 2 * ((∫ (y : Space), φ i y ^ 2) * ∫ (x : Cf (n + 1)), ψ x ^ 2)
  rw [←Finset.mul_sum,←Finset.sum_mul] at M
  --> M : ∑ i, ∑ i_1, o i i_1 ≤ 2 * ((∑ i, ∫ (y : Space), φ i y ^ 2) * ∫ (x : Cf (n + 1)), ψ x ^ 2)
  have N : 0 ≤ ∫ x, ψ x^2 := by positivity
  nlinarith only [K,M,N,b]
lemma ae_inj : ∀ᵐ x : Cf (n+1), Function.Injective x := …  -- left out, as it's proved elsewhere
end
end
end
section
open MeasureTheory Real Set Filter Topology
open scoped ContDiff
noncomputable section
section
variable {n : ℕ}
def GS (s : Fin n → ℕ) (E : ℝ) : Prop := ∀ ψ, Sm ψ → Anti s ψ → 0 ≤ QQ E ψ
lemma Sm.ip {u : Space → ℝ} (h : Sm u) : Integrable fun y => (∑ k, pd u k y^2)/2 := h.int (by have := h.d; fun_prop) (by simp+contextual [pd])
lemma bump (R : ℝ) {ε : ℝ} (h : 0<ε) : ∃ b : Space → ℝ, Sm b ∧ (∀ y, b y ≠ 0 → R ≤ ‖y‖) ∧ 0<∫ y, b y^2 ∧ ∫ y, (∑ k, pd b k y^2)/2 ≤ ε*∫ y, b y^2 := by
  let b : ContDiffBump (ee 0) := ⟨1/4,1/2,by norm_num,by norm_num⟩
  have S : Sm (b : Space → ℝ) := ⟨b.contDiff,b.hasCompactSupport⟩
  have p : 0<∫ y, b y^2 := integral_pos_of_integrable_nonneg_nonzero (x:=ee 0) (S.c.pow 2) S.i0 (fun _ => sq_nonneg _) (by simp [b.one_of_mem_closedBall (Metric.mem_closedBall_self b.rIn_pos.le)])
  obtain ⟨L,l1,l2,l3⟩ := ((eventually_ge_atTop (1:ℝ)).and ((eventually_ge_atTop (2*R)).and (eventually_ge_atTop ((∫ y, (∑ k, pd b k y^2)/2)/(ε*∫ y, b y^2))))).exists
  --> L : ℝ;  l1 : 1 ≤ L;  l2 : 2 * R ≤ L
  --> l3 : (∫ (y : Space), (∑ k, pd (↑b) k y ^ 2) / 2) / (ε * ∫ (y : Space), ↑b y ^ 2) ≤ L
  have l0 : 0<L := by linarith
  have T : Sm fun y : Space => b (L⁻¹ • y) := ⟨S.d.comp (by fun_prop),S.s.comp_smul (by positivity)⟩
  have D (k y) : pd (fun y : Space => b (L⁻¹ • y)) k y = L⁻¹*pd b k (L⁻¹ • y) :=
    (fd_aff (y:=L⁻¹ • y) (w:=L⁻¹ • ee k) S.d T.d fun t => by congr 1; module).trans (by simp [pd])
  have I (f : Space → ℝ) : ∫ y, f (L⁻¹ • y) = L^3*∫ y, f y := by simp [Measure.integral_comp_inv_smul_of_nonneg volume f l0.le]
  refine ⟨_,T,fun y e => ?_,by rw [I fun y => b y^2]; positivity,?_⟩
  --> y : Space;  e : ↑b (L⁻¹ • y) ≠ 0  ⊢ R ≤ ‖y‖
  · have a : dist (L⁻¹ • y) (ee 0) < 1/2 := not_le.1 fun k => e (b.zero_of_le_dist k)
    rw [dist_comm,dist_eq_norm] at a
    --> a : ‖ee 0 - L⁻¹ • y‖ < 1 / 2
    have c := (norm_sub_norm_le _ _).trans_lt a
    --> c : ‖ee 0‖ - ‖L⁻¹ • y‖ < 1 / 2
    rw [norm_smul,norm_of_nonneg (by positivity),show ‖ee 0‖=1 by simp] at c
    --> c : 1 - L⁻¹ * ‖y‖ < 1 / 2
    have : 1/2 < L⁻¹*‖y‖ := by linarith
    rw [lt_inv_mul_iff₀ l0] at this; /-> this : L * (1 / 2) < ‖y‖ -/ linarith
  --> ⊢ ∫ (y : Space), (∑ k, pd (fun y => ↑b (L⁻¹ • y)) k y ^ 2) / 2 ≤ ε * ∫ (y : Space), ↑b (L⁻¹ • y) ^ 2
  · simp only [D,mul_pow,←Finset.mul_sum,mul_div_assoc,integral_const_mul]
    --> ⊢ L⁻¹ ^ 2 * ∫ (a : Space), (∑ i, pd (↑b) i (L⁻¹ • a) ^ 2) / 2 ≤ ε * ∫ (y : Space), ↑b (L⁻¹ • y) ^ 2
    rw [I fun y => b y^2,I fun y => (∑ k, pd b k y^2)/2]
    --> ⊢ L⁻¹ ^ 2 * (L ^ 3 * ∫ (y : Space), (∑ k, pd (↑b) k y ^ 2) / 2) ≤ ε * (L ^ 3 * ∫ (y : Space), ↑b y ^ 2)
    rw [div_le_iff₀ (by positivity)] at l3
    --> l3 : ∫ (y : Space), (∑ k, pd (↑b) k y ^ 2) / 2 ≤ L * (ε * ∫ (y : Space), ↑b y ^ 2)
    generalize ∫ y, (∑ k, pd b k y^2)/2 = K at *
    --> K : ℝ;  l3 : K ≤ L * (ε * ∫ (y : Space), ↑b y ^ 2)
    --> ⊢ L⁻¹ ^ 2 * (L ^ 3 * K) ≤ ε * (L ^ 3 * ∫ (y : Space), ↑b y ^ 2)
    generalize ∫ y, b y^2 = N at *
    --> N : ℝ;  p : 0 < N;  l3 : K ≤ L * (ε * N)  ⊢ L⁻¹ ^ 2 * (L ^ 3 * K) ≤ ε * (L ^ 3 * N)
    field_simp; /-> ⊢ K ≤ L ^ 2 * ε * N -/ nlinarith [mul_pos l0 (mul_pos h p)]
lemma permQ {ψ : Cf n → ℝ} (h : Sm ψ) (σ : Equiv.Perm (Fin n)) (c E : ℝ) (hc : c^2=1) : Sm (fun x : Cf n => c*ψ (x ∘ σ)) ∧ QQ E (fun x : Cf n => c*ψ (x ∘ σ)) = QQ E ψ := by
  have S : Sm fun x : Cf n => ψ (x ∘ σ) := h.comp (by unfold Function.comp; fun_prop) fun x => (pi_norm_le_iff_of_nonneg (norm_nonneg _)).2 fun j => by simpa using norm_le_pi_norm (x ∘ σ) (σ.symm j)
  refine ⟨S.mul contDiff_const,?_⟩
  --> ⊢ (QQ E fun x => c * ψ (x ∘ ⇑σ)) = QQ E ψ
  have D (i k x) : dp (fun x : Cf n => c*ψ (x ∘ σ)) (σ i) k x = c*dp ψ i k (x ∘ σ) := by
    refine ((HD.const c).mul (HD.of S.d _ _)).eq.trans ?_
    --> ⊢ 0 * ψ (x ∘ ⇑σ) + c * (fderiv ℝ (fun x => ψ (x ∘ ⇑σ)) x) (Pi.single (σ i) (ee k)) = c * dp ψ i k (x ∘ ⇑σ)
    rw [zero_mul,zero_add]; congr 1
    --> ⊢ (fderiv ℝ (fun x => ψ (x ∘ ⇑σ)) x) (Pi.single (σ i) (ee k)) = dp ψ i k (x ∘ ⇑σ)
    exact fd_aff h.d S.d fun t => by congr 1; funext j; /-> t : ℝ;  j : Fin n  ⊢ ((x + t • Pi.single (σ i) (ee k)) ∘ ⇑σ) j = (x ∘ ⇑σ + t • Pi.single i (ee k)) j -/ simp [Pi.single_apply]
  refine Eq.trans (integral_congr_ae (.of_forall fun x => ?_)) ((volume_measurePreserving_piCongrLeft (fun _ => Space) σ).symm.integral_comp' _)
  --> x : Cf n
  --> ⊢ en (fun x => Cl x - E) (fun x => c * ψ (x ∘ ⇑σ)) x = en (fun x => Cl x - E) ψ ((MeasurableEquiv.piCongrLeft (fun x => Space) σ).symm x)
  change _ = en _ ψ (x ∘ σ)
  --> ⊢ en (fun x => Cl x - E) (fun x => c * ψ (x ∘ ⇑σ)) x = en (fun x => Cl x - E) ψ (x ∘ ⇑σ)
  have : Cl (x ∘ σ) = Cl x := by
    unfold Cl; congr 1; /-> ⊢ ∑ i, vv ((x ∘ ⇑σ) i) = ∑ i, vv (x i) -/ exact Equiv.sum_comp σ fun i => vv (x i)
    --> ⊢ 1 / 2 * ∑ i, ∑ j, 1 / ‖(x ∘ ⇑σ) i - (x ∘ ⇑σ) j‖ = 1 / 2 * ∑ i, ∑ j, 1 / ‖x i - x j‖
    congr 1; /-> ⊢ ∑ i, ∑ j, 1 / ‖(x ∘ ⇑σ) i - (x ∘ ⇑σ) j‖ = ∑ i, ∑ j, 1 / ‖x i - x j‖ -/ exact Fintype.sum_equiv σ _ _ fun i => Fintype.sum_equiv σ _ _ fun j => rfl
  simp only [en,this]; rw [←Equiv.sum_comp σ]; /-> ⊢ ∑ i, kin (fun x => c * ψ (x ∘ ⇑σ)) (σ i) x + (Cl x - E) * (c * ψ (x ∘ ⇑σ)) ^ 2 = ∑ i, kin ψ i (x ∘ ⇑σ) + (Cl x - E) * ψ (x ∘ ⇑σ) ^ 2 -/ simp only [kin,D,mul_pow,hc,one_mul]
lemma sqsum (a : Fin n → ℝ) (h : ∀ i j, i ≠ j → a i=0 ∨ a j=0) : (∑ i, a i)^2 = ∑ i, a i^2 := by
  rw [sq,Finset.sum_mul_sum]; refine Finset.sum_congr rfl fun i _ => ?_
  --> i : Fin n;  x✝ : i ∈ Finset.univ  ⊢ ∑ j, a i * a j = a i ^ 2
  rw [Fintype.sum_eq_single i fun j e => mul_eq_zero.2 (h i j e.symm),sq]
def sg (s : Fin n → ℕ) (i k : Fin n) : ℝ := if k=i then 1 else if s k = s i then -1 else 0
lemma antis (s : Fin n → ℕ) (i) (f : Cf n → ℝ) (h : ∀ p q, p ≠ i → q ≠ i → p ≠ q → s p = s q → ∀ x, f (x ∘ Equiv.swap p q) = -f x) : Anti s fun x => ∑ k, sg s i k*f (x ∘ Equiv.swap i k) := by
  intro p q a b x
  --> p q : Fin n;  a : p ≠ q;  b : s p = s q;  x : Fin n → Space
  --> ⊢ (fun x => …) (x ∘ ⇑(Equiv.swap p q)) = -(fun x => ∑ k, sg s i k * f (x ∘ ⇑(Equiv.swap i k))) x
  wlog c : q ≠ i generalizing p q
  --> this : ∀ (p q : Fin n), p ≠ q → s p = s q → q ≠ i → (fun x => ∑ k, sg s i k * f (x ∘ ⇑(Equiv.swap i k))) (x ∘ ⇑(Equiv.swap p q)) = -(fun x => ∑ k, sg s i k * f (x ∘ ⇑(Equiv.swap i k))) x
  --> c : ¬q ≠ i
  · rw [Equiv.swap_comm]; /-> ⊢ … (x ∘ ⇑(Equiv.swap q p)) = … -/ exact this q p a.symm b.symm (by grind)
  --> c : q ≠ i
  dsimp only
  --> ⊢ ∑ k, sg s i k * f ((x ∘ ⇑(Equiv.swap p q)) ∘ ⇑(Equiv.swap i k)) = -∑ k, sg s i k * f (x ∘ ⇑(Equiv.swap i k))
  rw [←Finset.sum_neg_distrib]; refine Fintype.sum_equiv (Equiv.swap p q) _ _ fun k => ?_
  --> k : Fin n  ⊢ … = -(sg s i ((Equiv.swap p q) k) * f (x ∘ ⇑(Equiv.swap i ((Equiv.swap p q) k))))
  by_cases d : p=i
  --> d : p = i
  · subst d
    --> h : ∀ (p_1 q : Fin n), p_1 ≠ p → q ≠ p → p_1 ≠ q → s p_1 = s q → ∀ (x : Fin n → Space), f (x ∘ ⇑(Equiv.swap p_1 q)) = -f x
    --> c : q ≠ p
    --> ⊢ sg s p k * f ((x ∘ ⇑(Equiv.swap p q)) ∘ ⇑(Equiv.swap p k)) = -(sg s p ((Equiv.swap p q) k) * f (x ∘ ⇑(Equiv.swap p ((Equiv.swap p q) k))))
    by_cases e : k=p
    --> e : k = p
    · simp [e,sg,c,b]
    --> e : ¬k = p
    by_cases g : k=q
    --> g : k = q
    · simp [g,sg,c,b,Function.comp_def]
    --> g : ¬k = q
    rw [Equiv.swap_apply_of_ne_of_ne e g]
    --> ⊢ sg s p k * f ((x ∘ ⇑(Equiv.swap p q)) ∘ ⇑(Equiv.swap p k)) = -(sg s p k * f (x ∘ ⇑(Equiv.swap p k)))
    by_cases l : s k = s p
    --> l : s k = s p
    · rw [←mul_neg,←h k q e c g (l.trans b)]; congr 2; funext j; simp only [Function.comp]; congr 1; clear h; /-> j : Fin n  ⊢ (Equiv.swap p q) ((Equiv.swap p k) j) = (Equiv.swap p k) ((Equiv.swap k q) j) -/ grind
    --> l : ¬s k = s p
    · simp [sg,e,l]
  --> d : ¬p = i
  · rw [←mul_neg,←h p q d c a b]; clear h; congr 1
    --> ⊢ sg s i k = sg s i ((Equiv.swap p q) k)
    · unfold sg; /-> ⊢ (if k = i then 1 else if s k = s i then -1 else 0) = if (Equiv.swap p q) k = i then 1 else if s ((Equiv.swap p q) k) = s i then -1 else 0 -/ grind
    --> ⊢ … = f (… ∘ ⇑(Equiv.swap p q))
    · congr 1; funext j; simp only [Function.comp]; congr 1
      --> j : Fin n
      --> ⊢ (Equiv.swap p q) ((Equiv.swap i k) j) = (Equiv.swap i ((Equiv.swap p q) k)) ((Equiv.swap p q) j)
      rw [←(Equiv.swap p q).injective.swap_apply,Equiv.swap_apply_of_ne_of_ne (Ne.symm d) c.symm]
lemma ion1 {s : Fin (n+1) → ℕ} {E} (G : GS s E) (i) {f : Cf (n+1) → ℝ} (S : Sm f) (h : ∀ p q, p ≠ i → q ≠ i → p ≠ q → s p = s q → ∀ x, f (x ∘ Equiv.swap p q) = -f x) (R : ℝ) (z : ∀ x, f x ≠ 0 → ∀ j, j ≠ i → ‖x j‖+1 ≤ ‖x i‖) : 0 ≤ QQ E f := by
  let T (k) (x : Cf (n+1)) := sg s i k*f (x ∘ Equiv.swap i k)
  have A (k) : Sm (T k) ∧ QQ E (T k) = sg s i k^2*QQ E f := by
    have : sg s i k = 0 ∨ sg s i k^2=1 := by unfold sg; /-> ⊢ (if k = i then 1 else if s k = s i then -1 else 0) = 0 ∨ (if k = i then 1 else if s k = s i then -1 else 0) ^ 2 = 1 -/ split_ifs <;> simp
    rcases this with e|e
    --> e : sg s i k = 0
    · simp only [T,e,zero_mul]; /-> ⊢ (Sm fun x => 0) ∧ (QQ E fun x => 0) = 0 ^ 2 * QQ E f -/ exact ⟨⟨contDiff_const,.zero⟩,by simp [QQ,en,kin,dp]⟩
    --> e : sg s i k ^ 2 = 1
    · rw [e,one_mul]; /-> ⊢ Sm (T k) ∧ QQ E (T k) = QQ E f -/ exact permQ S _ _ E e
  have B : Sm fun x => ∑ k, T k x := ⟨ContDiff.sum fun k _ => (A k).1.d,by
    --> ⊢ HasCompactSupport fun x => ∑ k, T k x
    rw [←Finset.sum_fn]; /-> ⊢ HasCompactSupport (∑ c, T c) -/ exact Finset.sum_induction _ HasCompactSupport (fun _ _ => .add) .zero fun k _ => (A k).1.s⟩
  have Z (x : Cf (n+1)) (j k) (e : j ≠ k) (l : ‖x j‖ ≤ ‖x k‖) : T j x=0 ∧ ∀ a b, dp (T j) a b x=0 := by
    have : T j =ᶠ[𝓝 x] fun _ => 0 := by
      filter_upwards [ContinuousAt.eventually_lt (x₀:=x) (f:=fun x : Cf (n+1) => ‖x j‖) (g:=fun x => ‖x k‖+1) (Continuous.continuousAt (by fun_prop)) (Continuous.continuousAt (by fun_prop)) (by linarith)] with y hy
      --> y : Cf (n + 1);  hy : ‖y j‖ < ‖y k‖ + 1  ⊢ T j y = 0
      refine mul_eq_zero_of_right _ (by_contra fun c => ?_)
      --> c : ¬f (y ∘ ⇑(Equiv.swap i j)) = 0  ⊢ False
      have := z _ c (Equiv.swap i j k) (by clear * - e; /-> ⊢ (Equiv.swap i j) k ≠ i -/ grind)
      --> this : ‖(y ∘ ⇑(Equiv.swap i j)) ((Equiv.swap i j) k)‖ + 1 ≤ ‖(y ∘ ⇑(Equiv.swap i j)) i‖
      simp at this; /-> this : ‖y k‖ + 1 ≤ ‖y j‖ -/ linarith
    --> this : T j =ᶠ[𝓝 x] fun x => 0
    exact ⟨this.eq_of_nhds,by simp [dp,this.fderiv_eq]⟩
  have Y (x j k) (e : j ≠ k) := (le_total _ _).imp (Z x j k e) (Z x k j e.symm)
  --> Y : ∀ (x : Cf (n + 1)) (j k : Fin (n + 1)), j ≠ k → (T j x = 0 ∧ ∀ (a : Fin (n + 1)) (b : Fin 3), dp (T j) a b x = 0) ∨ T k x = 0 ∧ ∀ (a : Fin (n + 1)) (b : Fin 3), dp (T k) a b x = 0
  have P := (G _ B (antis s i f h)).trans ((B.q E).le (HI.fsum fun k => (A k).1.q E) fun x => le_of_eq (by
    --> x : Cf (n + 1)
    --> ⊢ en (fun x => Cl x - E) (fun x => ∑ k, T k x) x = ∑ i, en (fun x => Cl x - E) (T i) x
    have D (a b) : dp (fun x => ∑ k, T k x) a b x^2 = ∑ k, dp (T k) a b x^2 := by
      rw [←sqsum _ fun j k e => (Y x j k e).imp (·.2 a b) (·.2 a b)]; congr 1
      --> ⊢ dp (fun x => ∑ k, T k x) a b x = ∑ i, dp (T i) a b x
      exact (HD.sum fun k => HD.of (A k).1.d _ _).eq
    simp only [en,Finset.sum_add_distrib]
    --> ⊢ ∑ i, kin (fun x => ∑ k, T k x) i x + (Cl x - E) * (∑ k, T k x) ^ 2 = ∑ x_1, ∑ i, kin (T x_1) i x + ∑ x_1, (Cl x - E) * T x_1 x ^ 2
    rw [sqsum _ fun j k e => (Y x j k e).imp (·.1) (·.1),Finset.mul_sum,Finset.sum_comm]; congr 1
    --> ⊢ ∑ i, kin (fun x => ∑ k, T k x) i x = ∑ y, ∑ x_1, kin (T x_1) y x
    refine Finset.sum_congr rfl fun a _ => ?_
    --> a : Fin (n + 1);  x✝ : a ∈ Finset.univ  ⊢ kin (fun x => ∑ k, T k x) a x = ∑ x_1, kin (T x_1) a x
    simp only [kin,D]; /-> ⊢ (∑ x_1, ∑ k, dp (T k) a x_1 x ^ 2) / 2 = ∑ x_1, (∑ k, dp (T x_1) a k x ^ 2) / 2 -/ rw [Finset.sum_comm,Finset.sum_div]))
  --> P : 0 ≤ ∑ i, QQ E (T i)
  simp only [fun k => (A k).2,←Finset.sum_mul] at P
  --> P : 0 ≤ (∑ i_1, sg s i i_1 ^ 2) * QQ E f
  exact nonneg_of_mul_nonneg_right P (Finset.sum_pos' (fun _ _ => sq_nonneg _) ⟨i,by simp [sg]⟩)
lemma ion {s : Fin 10 → ℕ} {E} (G : GS s E) (i : Fin 10) : GS (fun j : Fin 9 => s (i.succAbove j)) E := by
  intro Φ S A
  --> Φ : Cf 9 → ℝ;  S : Sm Φ;  A : Anti (fun j => s (i.succAbove j)) Φ  ⊢ 0 ≤ QQ E Φ
  obtain ⟨R,r0,r⟩ := S.bd
  --> R : ℝ;  r0 : R > 0;  r : ∀ (x : Cf 9), Φ x ≠ 0 → ‖x‖ ≤ R
  suffices H : ∀ ε : ℝ, 0<ε → 0 ≤ QQ E Φ+10*ε*∫ x, Φ x^2 by
    --> H : ∀ (ε : ℝ), 0 < ε → 0 ≤ QQ E Φ + 10 * ε * ∫ (x : Cf 9), Φ x ^ 2
    have c : Continuous fun ε : ℝ => QQ E Φ+10*ε*∫ x, Φ x^2 := by fun_prop
    simpa using ge_of_tendsto (c.continuousWithinAt (s:=Ioi 0) (x:=0)) (eventually_nhdsWithin_of_forall H)
  intro ε e
  --> ε : ℝ;  e : 0 < ε
  have e' := inv_pos.2 e
  --> e' : 0 < ε⁻¹
  obtain ⟨b,B,b1,b2,b3⟩ := bump (R+1+ε⁻¹) e
  --> b : Space → ℝ;  B : Sm b;  b1 : ∀ (y : Space), b y ≠ 0 → R + 1 + ε⁻¹ ≤ ‖y‖
  --> b2 : 0 < ∫ (y : Space), b y ^ 2
  --> b3 : ∫ (y : Space), (∑ k, pd b k y ^ 2) / 2 ≤ ε * ∫ (y : Space), b y ^ 2
  obtain ⟨R',_,r'⟩ := B.bd
  --> R' : ℝ;  left✝ : R' > 0;  r' : ∀ (x : Space), b x ≠ 0 → ‖x‖ ≤ R'
  let f (x : Cf 10) := b (x i)*Φ (rem i x)
  have z (x) (h : f x ≠ 0) (j) : ‖rem i x j‖+1+ε⁻¹ ≤ ‖x i‖ := by
    linarith [b1 _ (left_ne_zero_of_mul h),r _ (right_ne_zero_of_mul h),norm_le_pi_norm (rem i x) j]
  have z' (x) (h : f x ≠ 0) (j) (k : j ≠ i) : ‖x j‖+1 ≤ ‖x i‖ := by
    obtain ⟨j,rfl⟩ := Fin.exists_succAbove_eq k; have := z x h j; unfold rem at this; /-> j : Fin 9;  k : i.succAbove j ≠ i;  this : ‖x (i.succAbove j)‖ + 1 + ε⁻¹ ≤ ‖x i‖  ⊢ ‖x (i.succAbove j)‖ + 1 ≤ ‖x i‖ -/ linarith
  have F : Sm f := .of (by have := B.d; have := S.d; unfold f rem; fun_prop) R' fun x h => (pi_norm_le_iff_of_nonneg (by linarith)).2 fun j => by
    --> x : Cf 10;  h : f x ≠ 0;  j : Fin 10  ⊢ ‖x j‖ ≤ R'
    have := r' _ (left_ne_zero_of_mul h)
    --> this : ‖x i‖ ≤ R'
    by_cases k : j=i; rwa [k]; /-> k : ¬j = i -/ linarith [z' x h j k]
  have P := ion1 G i F (fun p q a c d g x => by
    --> p q : Fin (9 + 1);  a : p ≠ i;  c : q ≠ i;  d : p ≠ q;  g : s p = s q;  x : Fin (9 + 1) → Space
    --> ⊢ f (x ∘ ⇑(Equiv.swap p q)) = -f x
    obtain ⟨p,rfl⟩ := Fin.exists_succAbove_eq a; obtain ⟨q,rfl⟩ := Fin.exists_succAbove_eq c
    --> p : Fin 9;  a : i.succAbove p ≠ i;  q : Fin 9;  c : i.succAbove q ≠ i
    --> d : i.succAbove p ≠ i.succAbove q;  g : s (i.succAbove p) = s (i.succAbove q)
    --> ⊢ f (x ∘ ⇑(Equiv.swap (i.succAbove p) (i.succAbove q))) = -f x
    simp only [f]; rw [←mul_neg,←A p q (by simpa using d) g]; congr 2
    --> ⊢ (x ∘ ⇑(Equiv.swap (i.succAbove p) (i.succAbove q))) i = x i
    · simp [Equiv.swap_apply_of_ne_of_ne]
    --> ⊢ rem i (x ∘ ⇑(Equiv.swap (i.succAbove p) (i.succAbove q))) = rem i x ∘ ⇑(Equiv.swap p q)
    · funext j; simp [rem,Fin.succAbove_right_injective.swap_apply]) R z'
  --> P : 0 ≤ QQ E f
  have Q := (F.q E).le ((B.ip.hi.ten S.i0.hi i).add (B.i0.hi.ten ((S.q E).add (S.i0.hi.mul (9*ε))) i)) fun x => by
    --> x : Cf (9 + 1)
    --> ⊢ en (fun x => Cl x - E) f x ≤ (∑ k, pd b k (x i) ^ 2) / 2 * Φ (rem i x) ^ 2 + b (x i) ^ 2 * (en (fun x => Cl x - E) Φ (rem i x) + 9 * ε * Φ (rem i x) ^ 2)
    have V : (vv (x i)+∑ j, 1/‖x i-rem i x j‖)*f x^2 ≤ (0+9*ε)*f x^2 := by
      by_cases h : f x=0; /-> h : f x = 0 -/ simp [h]
      --> h : ¬f x = 0
      refine mul_le_mul_of_nonneg_right (add_le_add (mul_nonpos_of_nonpos_of_nonneg (by norm_num) (by positivity)) ((Finset.sum_le_sum (g:=fun _ => ε) fun j _ => ?_).trans (by simp))) (sq_nonneg _)
      --> j : Fin 9;  x✝ : j ∈ Finset.univ  ⊢ 1 / ‖x i - rem i x j‖ ≤ ε
      rw [one_div]; /-> ⊢ ‖x i - rem i x j‖⁻¹ ≤ ε -/ exact inv_le_of_inv_le₀ e (by linarith [z x h j,norm_sub_norm_le (x i) (rem i x j)])
    obtain ⟨y,w,rfl⟩ : ∃ y w, x = ins i y w := ⟨x i,rem i x,by simp [ins_rem]⟩
    --> ⊢ en (fun x => Cl x - E) f (ins i y w) ≤ (∑ k, pd b k (ins i y w i) ^ 2) / 2 * Φ (rem i (ins i y w)) ^ 2 + b (ins i y w i) ^ 2 * (en (fun x => Cl x - E) Φ (rem i (ins i y w)) + 9 * ε * Φ (rem i (ins i y w)) ^ 2)
    have D1 (k) : dp f i k (ins i y w) = Φ w*pd b k y := by
      rw [←F.dy]; simp only [f,ins_a,rem_ins]; /-> ⊢ pd (fun y => b y * Φ w) k y = Φ w * pd b k y -/ exact ((HD.of B.d _ _).mul (HD.const _)).eq.trans (by unfold pd; /-> ⊢ (fderiv ℝ b y) (ee k) * Φ w + b y * 0 = Φ w * (fderiv ℝ b y) (ee k) -/ ring)
    have D2 (j k) : dp f (i.succAbove j) k (ins i y w) = b y*dp Φ j k w := by
      rw [←F.dz]; simp only [f,ins_a,rem_ins]; /-> ⊢ dp (fun z => b y * Φ z) j k w = b y * dp Φ j k w -/ exact ((HD.const _).mul (HD.of S.d _ _)).eq.trans (by unfold dp; /-> ⊢ 0 * Φ w + b y * (fderiv ℝ Φ w) (Pi.single j (ee k)) = b y * (fderiv ℝ Φ w) (Pi.single j (ee k)) -/ ring)
    simp only [en]; rw [Fin.sum_univ_succAbove _ i,Cl_rem i]
    --> ⊢ kin f i (ins i y w) + ∑ i_1, kin f (i.succAbove i_1) (ins i y w) + (Cl (rem i (ins i y w)) + vv (ins i y w i) + ∑ j, 1 / ‖ins i y w i - rem i (ins i y w) j‖ - E) * f (ins i y w) ^ 2 ≤ … + b (ins i y w i) ^ 2 * (∑ i_1, kin Φ i_1 (rem i (ins i y w)) + (Cl (rem i (ins i y w)) - E) * Φ (rem i (ins i y w)) ^ 2 + 9 * ε * Φ (rem i (ins i y w)) ^ 2)
    simp only [kin,D1,D2,mul_pow,←Finset.mul_sum,mul_div_assoc]
    --> ⊢ Φ w ^ 2 * ((∑ i, pd b i y ^ 2) / 2) + b y ^ 2 * ∑ i, (∑ i_1, dp Φ i i_1 w ^ 2) / 2 + … ≤ … + b (ins i y w i) ^ 2 * (∑ i_1, (∑ k, dp Φ i_1 k (rem i (ins i y w)) ^ 2) / 2 + … + 9 * ε * Φ (rem i (ins i y w)) ^ 2)
    simp only [f,ins_a,rem_ins] at V ⊢; /-> V : (vv y + ∑ x, 1 / ‖y - w x‖) * (b y * Φ w) ^ 2 ≤ (0 + 9 * ε) * (b y * Φ w) ^ 2  ⊢ … + (Cl w + vv y + ∑ x, 1 / ‖y - w x‖ - E) * (b y * Φ w) ^ 2 ≤ (∑ x, pd b x y ^ 2) / 2 * Φ w ^ 2 + b y ^ 2 * (∑ x, (∑ x_1, dp Φ x x_1 w ^ 2) / 2 + (Cl w - E) * Φ w ^ 2 + 9 * ε * Φ w ^ 2) -/ linarith only [V]
  --> Q : QQ E f ≤ ((∫ (x : Space), (∑ k, pd b k x ^ 2) / 2) * ∫ (x : Cf 9), Φ x ^ 2) + (∫ (x : Space), b x ^ 2) * (QQ E Φ + 9 * ε * ∫ (x : Cf 9), Φ x ^ 2)
  refine nonneg_of_mul_nonneg_right ?_ b2
  --> ⊢ 0 ≤ (∫ (y : Space), b y ^ 2) * (QQ E Φ + 10 * ε * ∫ (x : Cf 9), Φ x ^ 2)
  have N : 0 ≤ ∫ x, Φ x^2 := by positivity
  nlinarith only [P,Q,N,b3]
lemma cutoff {s : Fin (n+1) → ℕ} {E} (G : GS s E) {ψ : Cf (n+1) → ℝ} (d : ContDiff ℝ ∞ ψ) (A : Anti s ψ) (I0 : Integrable fun x => ψ x^2) (I1 : ∀ i, Integrable (kin ψ i)) (I2 : Integrable fun x => (Cl x-E)*ψ x^2) : 0 ≤ QQ E ψ := by
  let b : ContDiffBump (0:Space) := ⟨1,2,by norm_num,by norm_num⟩
  obtain ⟨χ,S,sy,one⟩ : ∃ χ : Cf (n+1) → ℝ, Sm χ ∧ (∀ (σ : Equiv.Perm (Fin (n+1))) x, χ (x ∘ σ) = χ x) ∧ χ 0=1 := by
    refine ⟨fun x => ∏ i, b (x i),.of (contDiff_prod fun i _ => b.contDiff.comp (by fun_prop)) 2 fun x h => (pi_norm_le_iff_of_nonneg (by norm_num)).2 fun i => not_lt.1 fun k => h (Finset.prod_eq_zero (Finset.mem_univ i) (b.zero_of_le_dist (by simpa using k.le))),fun σ x => Equiv.prod_comp σ fun i => b (x i),?_⟩
    --> ⊢ (fun x => ∏ i, ↑b (x i)) 0 = 1
    simp [b.one_of_mem_closedBall (Metric.mem_closedBall_self b.rIn_pos.le)]
  obtain ⟨C,c⟩ := S.s.exists_bound_of_continuous S.c
  --> C : ℝ;  c : ∀ (x : Cf (n + 1)), ‖χ x‖ ≤ C
  choose D e using fun i k => (S.s.fderiv_apply ℝ (Pi.single i (ee k))).exists_bound_of_continuous (S.dc _)
  --> D : Fin (n + 1) → Fin 3 → ℝ
  --> e : ∀ (i : Fin (n + 1)) (k : Fin 3) (x : Cf (n + 1)), ‖(fderiv ℝ χ x) (Pi.single i (ee k))‖ ≤ D i k
  let F (t : ℝ) (x : Cf (n+1)) := ∑ i, (∑ k, (t*dp χ i k (t • x)*ψ x+χ (t • x)*dp ψ i k x)^2)/2+χ (t • x)^2*((Cl x-E)*ψ x^2)
  have := S.d; have := S.c; have := d.continuous; have := dp_cont S.d; have := dp_cont d
  --> this✝³ : ContDiff ℝ ∞ χ;  this✝² : Continuous χ;  this✝¹ : Continuous ψ
  --> this✝ : ∀ (i : Fin (n + 1)) (k : Fin 3), Continuous (dp χ i k)
  --> this : ∀ (i : Fin (n + 1)) (k : Fin 3), Continuous (dp ψ i k)
  have P (t : ℝ) (h : 0<t) : 0 ≤ ∫ x, F t x := by
    have T : Sm fun x => χ (t • x) := ⟨by fun_prop,S.s.comp_smul h.ne'⟩
    refine (G _ (T.mul d) fun i j a b x => by rw [A i j a b,neg_mul,←sy (Equiv.swap i j) (t • x)]; rfl).trans_eq (integral_congr_ae (.of_forall fun x => ?_))
    --> x : Cf (n + 1)  ⊢ en (fun x => Cl x - E) (fun x => ψ x * χ (t • x)) x = F t x
    have D (i k) : dp (fun x => ψ x*χ (t • x)) i k x = t*dp χ i k (t • x)*ψ x+χ (t • x)*dp ψ i k x := by
      refine ((HD.of d _ _).mul (HD.of T.d _ _)).eq.trans ?_
      --> ⊢ (fderiv ℝ ψ x) (Pi.single i (ee k)) * χ (t • x) + ψ x * (fderiv ℝ (fun x => χ (t • x)) x) (Pi.single i (ee k)) = …
      rw [fd_aff (y:=t • x) (w:=t • Pi.single i (ee k)) S.d T.d fun r => by congr 1; module]; simp [dp]; /-> ⊢ … + ψ x * (t * (fderiv ℝ χ (t • x)) (Pi.single i (ee k))) = t * (fderiv ℝ χ (t • x)) (Pi.single i (ee k)) * ψ x + χ (t • x) * (fderiv ℝ ψ x) (Pi.single i (ee k)) -/ ring
    simp only [en,kin,D,F]; /-> ⊢ ∑ i, (∑ x_1, (t * dp χ i x_1 (t • x) * ψ x + χ (t • x) * dp ψ i x_1 x) ^ 2) / 2 + (Cl x - E) * (ψ x * χ (t • x)) ^ 2 = ∑ i, (∑ k, (t * dp χ i k (t • x) * ψ x + χ (t • x) * dp ψ i k x) ^ 2) / 2 + χ (t • x) ^ 2 * ((Cl x - E) * ψ x ^ 2) -/ ring
  have T := tendsto_integral_filter_of_dominated_convergence (μ:=volume) (l:=𝓝[>] (0:ℝ)) (F:=F) (f:=F 0) (fun x => ∑ i, ((∑ k, D i k^2)*ψ x^2+2*C^2*kin ψ i x)+C^2*‖(Cl x-E)*ψ x^2‖)
    (.of_forall fun t => (Continuous.aestronglyMeasurable (by fun_prop)).add ((Continuous.aestronglyMeasurable (by fun_prop)).mul I2.1)) (by
      --> ⊢ ∀ᶠ (n_1 : ℝ) in 𝓝[>] 0, ∀ᵐ (a : Cf (n + 1)), ‖F n_1 a‖ ≤ ∑ i, ((∑ k, D i k ^ 2) * ψ a ^ 2 + 2 * C ^ 2 * kin ψ i a) + C ^ 2 * ‖(Cl a - E) * ψ a ^ 2‖
      filter_upwards [Ioo_mem_nhdsGT one_pos] with t ht
      --> t : ℝ;  ht : t ∈ Ioo 0 1  ⊢ ∀ᵐ (a : Cf (n + 1)), ‖F t a‖ ≤ …
      refine .of_forall fun x => ?_
      --> x : Cf (n + 1)
      --> ⊢ ‖F t x‖ ≤ ∑ i, ((∑ k, D i k ^ 2) * ψ x ^ 2 + 2 * C ^ 2 * kin ψ i x) + C ^ 2 * ‖(Cl x - E) * ψ x ^ 2‖
      have c2 : χ (t • x)^2 ≤ C^2 := sq_le_sq.2 ((c _).trans (le_abs_self _))
      refine norm_add_le_of_le ?_ (norm_mul_le_of_le (by simpa using c2) le_rfl)
      --> ⊢ ‖∑ i, (∑ k, (t * dp χ i k (t • x) * ψ x + χ (t • x) * dp ψ i k x) ^ 2) / 2‖ ≤ …
      refine norm_sum_le_of_le _ fun i _ => ?_
      --> i : Fin (n + 1);  x✝ : i ∈ Finset.univ  ⊢ ‖…‖ ≤ (∑ k, D i k ^ 2) * ψ x ^ 2 + 2 * C ^ 2 * kin ψ i x
      have K (k) : (t*dp χ i k (t • x)*ψ x+χ (t • x)*dp ψ i k x)^2 ≤ 2*(D i k^2*ψ x^2+C^2*dp ψ i k x^2) := by
        have : (t*dp χ i k (t • x))^2 ≤ (1*D i k)^2 := sq_le_sq.2 ((norm_mul_le_of_le (by rw [norm_of_nonneg ht.1.le]; exact ht.2.le) (e i k _)).trans (le_abs_self _))
        rw [one_mul] at this
        --> this : (t * dp χ i k (t • x)) ^ 2 ≤ D i k ^ 2
        refine add_sq_le.trans ?_
        --> ⊢ 2 * ((t * dp χ i k (t • x) * ψ x) ^ 2 + (χ (t • x) * dp ψ i k x) ^ 2) ≤ …
        rw [mul_pow _ (ψ x),mul_pow (χ _)]; /-> ⊢ 2 * ((t * dp χ i k (t • x)) ^ 2 * ψ x ^ 2 + χ (t • x) ^ 2 * dp ψ i k x ^ 2) ≤ … -/ gcongr 2*(?_*_+?_*_)
      rw [norm_of_nonneg (by positivity)]; simp only [kin,Fin.sum_univ_three]; /-> ⊢ ((t * dp χ i 0 (t • x) * ψ x + χ (t • x) * dp ψ i 0 x) ^ 2 + (t * dp χ i 1 (t • x) * ψ x + χ (t • x) * dp ψ i 1 x) ^ 2 + (t * dp χ i 2 (t • x) * ψ x + χ (t • x) * dp ψ i 2 x) ^ 2) / 2 ≤ (D i 0 ^ 2 + D i 1 ^ 2 + D i 2 ^ 2) * ψ x ^ 2 + 2 * C ^ 2 * ((dp ψ i 0 x ^ 2 + dp ψ i 1 x ^ 2 + dp ψ i 2 x ^ 2) / 2) -/ linarith only [K 0,K 1,K 2])
    ((integrable_finset_sum _ fun i _ => (I0.const_mul _).add ((I1 i).const_mul _)).add (I2.norm.const_mul _))
    (.of_forall fun x => (by unfold F; fun_prop : Continuous fun t => F t x).continuousWithinAt)
  --> T : Tendsto (fun n_1 => ∫ (a : Cf (n + 1)), F n_1 a) (𝓝[>] 0) (𝓝 (∫ (a : Cf (n + 1)), F 0 a))
  simpa [F,one,QQ,en,kin] using ge_of_tendsto T (eventually_nhdsWithin_of_forall P)

def PG (s : Fin n → ℕ) : Finset (Equiv.Perm (Fin n)) := Finset.univ.filter fun σ => ∀ i, s (σ i) = s i
lemma PG_mem {s : Fin n → ℕ} {σ} : σ ∈ PG s ↔ ∀ i, s (σ i) = s i := by simp [PG]
def sn (σ : Equiv.Perm (Fin n)) : ℝ := ((Equiv.Perm.sign σ : ℤ) : ℝ)
lemma sn_sq (σ : Equiv.Perm (Fin n)) : sn σ*sn σ = 1 := by rcases Int.units_eq_one_or (Equiv.Perm.sign σ) with h|h <;> simp [sn,h]
lemma sn_sw (σ : Equiv.Perm (Fin n)) {i j} (h : i ≠ j) : sn (σ*Equiv.swap i j) = -sn σ := by simp [sn,h]
lemma PG_sw {s : Fin n → ℕ} {σ} (h : σ ∈ PG s) (i j) : σ*Equiv.swap i j ∈ PG s ↔ s i = s j := by
  rw [PG_mem] at *; simp only [Equiv.Perm.mul_apply,h]; exact ⟨fun k => by simpa using k j,fun _ _ => by grind⟩
lemma perm2 (σ τ : Equiv.Perm (Fin n)) (i j) (h : ∀ k, k ≠ i → k ≠ j → σ k = τ k) : τ = σ ∨ τ = σ*Equiv.swap i j := …  -- left out, as it's proved elsewhere
lemma slater {s : Fin (n+1) → ℕ} {E} (G : GS s E) (f : Fin (n+1) → Space → ℝ) (d : ∀ a, ContDiff ℝ ∞ (f a)) (B : ∀ a, BI (f a)) (B' : ∀ a k, BI (pd (f a) k))
    (O : ∀ a b, s a = s b → a ≠ b → ∫ y, f a y*f b y = 0) (N : ∀ a, ∫ y, f a y*f a y = 1) :
    E ≤ ∑ a, ((∫ y, ∑ k, pd (f a) k y*pd (f a) k y)/2+∫ y, f a y*f a y*vv y)+1/2*∑ a, ∑ b, (DD (fun y => f a y*f a y) (fun y => f b y*f b y)-if s a = s b then DD (fun y => f a y*f b y) (fun y => f b y*f a y) else 0) := by
  let Ψ (x : Cf (n+1)) := ∑ σ ∈ PG s, sn σ*∏ i, f (σ i) (x i)
  have Z {σ τ} (a : σ ∈ PG s) (b : τ ∈ PG s) {S : Finset (Fin (n+1))} (h : ∏ k ∈ S, ∫ y, f (σ k) y*f (τ k) y ≠ 0) (k) (e : k ∈ S) : σ k = τ k :=
    by_contra fun c => h (Finset.prod_eq_zero e (O _ _ (by rw [PG_mem.1 a,PG_mem.1 b]) c))
  have one (i) (g : Fin (n+1) → Space → ℝ) (w : Space → ℝ) (I : ∀ a b, Integrable fun y => g a y*g b y*w y) :
      HI volume (fun x : Cf (n+1) => (∑ σ ∈ PG s, sn σ*((∏ j ∈ Finset.univ.erase i, f (σ j) (x j))*g (σ i) (x i)))^2*w (x i)) (∑ σ ∈ PG s, ∫ y, g (σ i) y*g (σ i) y*w y) := by
    refine (HI.sum (PG s) fun σ _ => HI.sum (PG s) fun τ _ => (prod_hi1 (fun k => ((B (σ k)).mul (B (τ k))).i) (I (σ i) (τ i)) i).mul (sn σ*sn τ)).cg (fun x => ?_) (Finset.sum_congr rfl fun σ a => ?_)
    --> x : Cf (n + 1)
    --> ⊢ ∑ i_1 ∈ PG s, ∑ i_2 ∈ PG s, sn i_1 * sn i_2 * (g (i_1 i) (x i) * g (i_2 i) (x i) * w (x i) * ∏ j ∈ Finset.univ.erase i, f (i_1 j) (x j) * f (i_2 j) (x j)) = …
    · rw [sq,Finset.sum_mul_sum]; simp only [Finset.sum_mul,Finset.prod_mul_distrib]; /-> ⊢ ∑ x_1 ∈ PG s, ∑ x_2 ∈ PG s, sn x_1 * sn x_2 * (g (x_1 i) (x i) * g (x_2 i) (x i) * w (x i) * ((∏ x_3 ∈ Finset.univ.erase i, f (x_1 x_3) (x x_3)) * ∏ x_3 ∈ Finset.univ.erase i, f (x_2 x_3) (x x_3))) = ∑ x_1 ∈ PG s, ∑ i_1 ∈ PG s, sn x_1 * ((∏ j ∈ Finset.univ.erase i, f (x_1 j) (x j)) * g (x_1 i) (x i)) * (sn i_1 * ((∏ j ∈ Finset.univ.erase i, f (i_1 j) (x j)) * g (i_1 i) (x i))) * w (x i) -/ exact Finset.sum_congr rfl fun _ _ => Finset.sum_congr rfl fun _ _ => by ring
    --> σ : Equiv.Perm (Fin (n + 1));  a : σ ∈ PG s
    --> ⊢ ∑ i_1 ∈ PG s, sn σ * sn i_1 * ((∫ (y : Space), g (σ i) y * g (i_1 i) y * w y) * ∏ j ∈ Finset.univ.erase i, ∫ (y : Space), f (σ j) y * f (i_1 j) y) = …
    · rw [Finset.sum_eq_single_of_mem σ a]; /-> ⊢ sn σ * sn σ * ((∫ (y : Space), g (σ i) y * g (σ i) y * w y) * ∏ j ∈ Finset.univ.erase i, ∫ (y : Space), f (σ j) y * f (σ j) y) = … -/ simp [sn_sq,N]
      --> ⊢ ∀ b ∈ PG s, b ≠ σ → sn σ * sn b * ((∫ (y : Space), g (σ i) y * g (b i) y * w y) * ∏ j ∈ Finset.univ.erase i, ∫ (y : Space), f (σ j) y * f (b j) y) = 0
      intro τ b c; by_contra h
      --> τ : Equiv.Perm (Fin (n + 1));  b : τ ∈ PG s;  c : τ ≠ σ
      --> h : ¬sn σ * sn τ * ((∫ (y : Space), g (σ i) y * g (τ i) y * w y) * ∏ j ∈ Finset.univ.erase i, ∫ (y : Space), f (σ j) y * f (τ j) y) = 0
      --> ⊢ False
      have := perm2 σ τ i i fun k e _ => Z a b (right_ne_zero_of_mul (right_ne_zero_of_mul h)) k (by simpa)
      --> this : τ = σ ∨ τ = σ * Equiv.swap i i
      rw [Equiv.swap_self] at this; /-> this : τ = σ ∨ τ = σ * Equiv.refl (Fin (n + 1)) -/ exact this.elim c c
  have H0 : HI volume (fun x => Ψ x^2) (PG s).card := by
    simpa only [Finset.prod_erase_mul _ _ (Finset.mem_univ _),mul_one,N,Finset.sum_const,nsmul_eq_mul] using one 0 f (fun _ => 1) fun a b => ((B a).mul (B b)).i.mul_const 1
  have HV (i) : HI volume (fun x => Ψ x^2*vv (x i)) (∑ σ ∈ PG s, ∫ y, f (σ i) y*f (σ i) y*vv y) := by
    simpa only [Finset.prod_erase_mul _ _ (Finset.mem_univ _)] using one i f vv fun a b => by
      --> a b : Fin (n + 1)  ⊢ Integrable (fun y => f a y * f b y * vv y) volume
      obtain ⟨_,m⟩ := ((B a).mul (B b)).coul
      --> m : ∀ (c : Space), Integrable (fun y => f a y * f b y * (1 / ‖y - c‖)) volume ∧ ∫ (y : Space), ‖f a y * f b y * (1 / ‖y - c‖)‖ ≤ w✝
      exact ((((m (ax (-1.274))).1.hi.add (m (ax 1.274)).1.hi).mul (-6)).cg (fun y => by unfold vv; ring) rfl).i
  have HK (i) : HI volume (kin Ψ i) (∑ σ ∈ PG s, (∫ y, ∑ k, pd (f (σ i)) k y*pd (f (σ i)) k y)/2) := by
    refine ((HI.fsum fun k => one i (fun a => pd (f a) k) (fun _ => 1) fun a b => ((B' a k).mul (B' b k)).i.mul_const 1).mul 2⁻¹).cg (fun x => ?_) ?_
    --> x : Cf (n + 1)
    --> ⊢ 2⁻¹ * ∑ i_1, (∑ σ ∈ PG s, sn σ * ((∏ j ∈ Finset.univ.erase i, f (σ j) (x j)) * pd (f (σ i)) i_1 (x i))) ^ 2 * 1 = kin Ψ i x
    · rw [inv_mul_eq_div,kin]; congr 1; refine Finset.sum_congr rfl fun k _ => ?_
      --> k : Fin 3;  x✝ : k ∈ Finset.univ
      --> ⊢ (∑ σ ∈ PG s, sn σ * (… * pd (f (σ i)) k (x i))) ^ 2 * 1 = dp Ψ i k x ^ 2
      rw [mul_one]; congr 1; symm
      --> ⊢ dp Ψ i k x = ∑ σ ∈ PG s, sn σ * ((∏ j ∈ Finset.univ.erase i, f (σ j) (x j)) * pd (f (σ i)) k (x i))
      exact (HD.sum fun σ => (HD.const (sn σ)).mul (HD.prod fun j => HD.ev (d (σ j)) x i j k)).eq.trans (by simp)
    --> ⊢ 2⁻¹ * ∑ i_1, ∑ σ ∈ PG s, ∫ (y : Space), pd (f (σ i)) i_1 y * pd (f (σ i)) i_1 y * 1 = ∑ σ ∈ PG s, …
    · simp only [mul_one,fun a => integral_finset_sum .univ fun k _ => ((B' a k).mul (B' a k)).i]
      --> ⊢ 2⁻¹ * ∑ x, ∑ x_1 ∈ PG s, ∫ (y : Space), pd (f (x_1 i)) x y * pd (f (x_1 i)) x y = ∑ x ∈ PG s, (∑ i_1, ∫ (a : Space), pd (f (x i)) i_1 a * pd (f (x i)) i_1 a) / 2
      rw [inv_mul_eq_div,Finset.sum_comm,Finset.sum_div]
  set W := fun a b => DD (fun y => f a y*f a y) (fun y => f b y*f b y)-if s a = s b then DD (fun y => f a y*f b y) (fun y => f b y*f a y) else 0
  have HW (i j) : HI volume (fun x => Ψ x^2*(1/‖x i-x j‖)) (∑ σ ∈ PG s, W (σ i) (σ j)) := by
    by_cases e : j=i
    --> e : j = i
    · constructor <;> simp [e,W]
    --> e : ¬j = i
    refine (HI.sum (PG s) fun σ _ => HI.sum (PG s) fun τ _ => (prod_hi2 (fun k => (B (σ k)).mul (B (τ k))) e).mul (sn σ*sn τ)).cg (fun x => ?_) (Finset.sum_congr rfl fun σ a => ?_)
    --> x : Cf (n + 1)
    --> ⊢ ∑ i_1 ∈ PG s, ∑ i_2 ∈ PG s, sn i_1 * sn i_2 * ((∏ k, f (i_1 k) (x k) * f (i_2 k) (x k)) * (1 / ‖x i - x j‖)) = Ψ x ^ 2 * (1 / ‖x i - x j‖)
    · rw [sq,Finset.sum_mul_sum]; simp only [Finset.sum_mul,Finset.prod_mul_distrib]; /-> ⊢ ∑ x_1 ∈ PG s, ∑ x_2 ∈ PG s, sn x_1 * sn x_2 * (((∏ x_3, f (x_1 x_3) (x x_3)) * ∏ x_3, f (x_2 x_3) (x x_3)) * (1 / ‖x i - x j‖)) = ∑ x_1 ∈ PG s, ∑ i_1 ∈ PG s, (sn x_1 * ∏ i, f (x_1 i) (x i)) * (sn i_1 * ∏ i, f (i_1 i) (x i)) * (1 / ‖x i - x j‖) -/ exact Finset.sum_congr rfl fun _ _ => Finset.sum_congr rfl fun _ _ => by ring
    --> σ : Equiv.Perm (Fin (n + 1));  a : σ ∈ PG s
    --> ⊢ ∑ i_1 ∈ PG s, sn σ * sn i_1 * ((DD (fun y => f (σ i) y * f (i_1 i) y) fun y => f (σ j) y * f (i_1 j) y) * ∏ k ∈ (Finset.univ.erase i).erase j, ∫ (y : Space), f (σ k) y * f (i_1 k) y) = W (σ i) (σ j)
    · rw [Finset.sum_congr rfl (g:=fun τ => (if τ=σ then DD (fun y => f (σ i) y*f (σ i) y) (fun y => f (σ j) y*f (σ j) y) else 0)-if τ=σ*Equiv.swap i j then DD (fun y => f (σ i) y*f (σ j) y) (fun y => f (σ j) y*f (σ i) y) else 0)]
      --> ⊢ ∑ τ ∈ PG s, ((if τ = σ then DD (fun y => f (σ i) y * f (σ i) y) fun y => f (σ j) y * f (σ j) y else 0) - if τ = σ * Equiv.swap i j then DD (fun y => f (σ i) y * f (σ j) y) fun y => f (σ j) y * f (σ i) y else 0) = W (σ i) (σ j)
      · simp [W,a,PG_sw a,PG_mem.1 a]
      --> ⊢ ∀ x ∈ PG s, sn σ * sn x * ((DD (fun y => f (σ i) y * f (x i) y) fun y => f (σ j) y * f (x j) y) * ∏ k ∈ (Finset.univ.erase i).erase j, ∫ (y : Space), f (σ k) y * f (x k) y) = (if x = σ then DD (fun y => f (σ i) y * f (σ i) y) fun y => f (σ j) y * f (σ j) y else 0) - if x = σ * Equiv.swap i j then DD (fun y => f (σ i) y * f (σ j) y) fun y => f (σ j) y * f (σ i) y else 0
      intro τ b
      --> τ : Equiv.Perm (Fin (n + 1));  b : τ ∈ PG s
      --> ⊢ sn σ * sn τ * ((DD (fun y => f (σ i) y * f (τ i) y) fun y => f (σ j) y * f (τ j) y) * ∏ k ∈ (Finset.univ.erase i).erase j, ∫ (y : Space), f (σ k) y * f (τ k) y) = (if τ = σ then … else 0) - if τ = σ * Equiv.swap i j then … else 0
      by_cases c : τ=σ
      --> c : τ = σ
      · simp [c,sn_sq,N,Ne.symm e]
      --> c : ¬τ = σ
      by_cases g : τ=σ*Equiv.swap i j
      --> g : τ = σ * Equiv.swap i j
      · rw [if_neg c,g,Finset.prod_eq_one fun k hk => by simp at hk; /-> k : Fin (n + 1);  hk : ¬k = j ∧ ¬k = i  ⊢ ∫ (y : Space), f (σ k) y * f ((σ * Equiv.swap i j) k) y = 1 -/ simp [Equiv.swap_apply_of_ne_of_ne hk.2 hk.1,N]]
        --> ⊢ sn σ * sn (σ * Equiv.swap i j) * ((DD (fun y => f (σ i) y * f ((σ * Equiv.swap i j) i) y) fun y => f (σ j) y * f ((σ * Equiv.swap i j) j) y) * 1) = 0 - if σ * Equiv.swap i j = σ * Equiv.swap i j then … else 0
        simp [sn_sw σ (Ne.symm e),sn_sq]
      --> g : ¬τ = σ * Equiv.swap i j
      rw [if_neg c,if_neg g,sub_zero]; by_contra h
      --> h : ¬sn σ * sn τ * ((DD (fun y => f (σ i) y * f (τ i) y) fun y => f (σ j) y * f (τ j) y) * ∏ k ∈ (Finset.univ.erase i).erase j, ∫ (y : Space), f (σ k) y * f (τ k) y) = 0
      --> ⊢ False
      exact (perm2 σ τ i j fun k p q => Z a b (right_ne_zero_of_mul (right_ne_zero_of_mul h)) k (by simp [p,q])).elim c g
  have HC := (((HI.fsum HV).add ((HI.fsum fun i => HI.fsum (HW i)).mul (1/2))).sub (H0.mul E)).cg (g:=fun x => (Cl x-E)*Ψ x^2) (fun x => by simp only [←Finset.mul_sum,Cl]; ring) rfl
  --> HC : HI volume (fun x => (Cl x - E) * Ψ x ^ 2) ((∑ i, ∑ σ ∈ PG s, ∫ (y : Space), f (σ i) y * f (σ i) y * vv y) + 1 / 2 * ∑ i, ∑ i_1, ∑ σ ∈ PG s, W (σ i) (σ i_1) - E * ↑(PG s).card)
  have P := cutoff G (ψ:=Ψ) (ContDiff.sum fun σ _ => contDiff_const.mul (contDiff_prod fun i _ => (d _).comp (by fun_prop))) (fun i j a b x => by
    --> i j : Fin (n + 1);  a : i ≠ j;  b : s i = s j;  x : Fin (n + 1) → Space
    --> ⊢ Ψ (x ∘ ⇑(Equiv.swap i j)) = -Ψ x
    simp only [Ψ,←Finset.sum_neg_distrib]
    --> ⊢ ∑ σ ∈ PG s, sn σ * ∏ i_1, f (σ i_1) ((x ∘ ⇑(Equiv.swap i j)) i_1) = ∑ x_1 ∈ PG s, -(sn x_1 * ∏ i, f (x_1 i) (x i))
    refine Finset.sum_equiv (Equiv.mulRight (Equiv.swap i j)) (fun σ => ⟨fun h => (PG_sw h i j).2 b,fun h => by simpa using (PG_sw h i j).2 b⟩) fun σ _ => ?_
    --> σ : Equiv.Perm (Fin (n + 1));  x✝ : σ ∈ PG s
    --> ⊢ … = -(sn ((Equiv.mulRight (Equiv.swap i j)) σ) * ∏ i_1, f (((Equiv.mulRight (Equiv.swap i j)) σ) i_1) (x i_1))
    rw [←Equiv.prod_comp (Equiv.swap i j)]; simp [sn_sw σ a]) H0.i (fun i => (HK i).i) HC.i
  --> P : 0 ≤ QQ E Ψ
  replace P := P.trans_eq ((HI.fsum HK).add HC).e
  --> P : 0 ≤ ∑ i, ∑ σ ∈ PG s, (∫ (y : Space), ∑ k, pd (f (σ i)) k y * pd (f (σ i)) k y) / 2 + ((∑ i, ∑ σ ∈ PG s, ∫ (y : Space), f (σ i) y * f (σ i) y * vv y) + 1 / 2 * ∑ i, ∑ i_1, ∑ σ ∈ PG s, W (σ i) (σ i_1) - E * ↑(PG s).card)
  have R (g : Fin (n+1) → ℝ) : ∑ i, ∑ σ ∈ PG s, g (σ i) = (PG s).card*∑ i, g i := by rw [Finset.sum_comm]; /-> ⊢ ∑ y ∈ PG s, ∑ x, g (y x) = ↑(PG s).card * ∑ i, g i -/ simp [Equiv.sum_comp]
  have R2 (i) : ∑ j, ∑ σ ∈ PG s, W (σ i) (σ j) = ∑ σ ∈ PG s, ∑ j, W (σ i) j := by rw [Finset.sum_comm]; /-> ⊢ ∑ y ∈ PG s, ∑ x, W (y i) (y x) = ∑ σ ∈ PG s, ∑ j, W (σ i) j -/ simp only [Equiv.sum_comp]
  simp only [R2] at P
  --> P : 0 ≤ … + (… + 1 / 2 * ∑ x, ∑ σ ∈ PG s, ∑ j, W (σ x) j - E * ↑(PG s).card)
  rw [R fun a => ∑ j, W a j,R fun a => ∫ y, f a y*f a y*vv y,R fun a => (∫ y, ∑ k, pd (f a) k y*pd (f a) k y)/2] at P
  --> P : 0 ≤ ↑(PG s).card * ∑ i, (∫ (y : Space), ∑ k, pd (f i) k y * pd (f i) k y) / 2 + ((↑(PG s).card * ∑ i, ∫ (y : Space), f i y * f i y * vv y) + 1 / 2 * (↑(PG s).card * ∑ i, ∑ j, W i j) - E * ↑(PG s).card)
  have p : (0:ℝ)<(PG s).card := Nat.cast_pos.2 (Finset.card_pos.2 ⟨1,by simp [PG]⟩)
  refine le_of_mul_le_mul_left ?_ p
  --> ⊢ ↑(PG s).card * E ≤ ↑(PG s).card * (… + …)
  rw [Finset.sum_add_distrib]; simp only [W] at P; /-> P : 0 ≤ … + (… + 1 / 2 * (↑(PG s).card * ∑ x, ∑ x_1, ((DD (fun y => f x y * f x y) fun y => f x_1 y * f x_1 y) - if s x = s x_1 then DD (fun y => f x y * f x_1 y) fun y => f x_1 y * f x y else 0)) - E * ↑(PG s).card)  ⊢ ↑(PG s).card * E ≤ ↑(PG s).card * ((∑ x, (∫ (y : Space), ∑ k, pd (f x) k y * pd (f x) k y) / 2 + ∑ x, ∫ (y : Space), f x y * f x y * vv y) + …) -/ linarith only [P]
end
end
end
section
open MeasureTheory Real Set Filter Topology
open scoped ContDiff
noncomputable section
section
variable {E F H : Type} [NormedAddCommGroup E] [MeasurableSpace E] [NormedAddCommGroup F] [MeasurableSpace F] [NormedAddCommGroup H] [MeasurableSpace H]
@[fun_prop] structure LB (f : E → F) : Prop where
  m : Measurable f
  b : ∀ R : ℝ, ∃ C, ∀ x, ‖x‖ ≤ R → ‖f x‖ ≤ C
@[fun_prop] lemma LB.id : LB fun x : E => x := ⟨measurable_id,fun R => ⟨R,fun _ h => h⟩⟩
@[fun_prop] lemma LB.const (c : F) : LB fun _ : E => c := ⟨measurable_const,fun R => ⟨_,fun _ _ => le_rfl⟩⟩
@[fun_prop] lemma LB.comp {f : F → H} {g : E → F} (h : LB f) (k : LB g) : LB fun x => f (g x) := ⟨h.m.comp k.m,fun R => by
  obtain ⟨C,a⟩ := k.b R; obtain ⟨D,b⟩ := h.b C; exact ⟨D,fun x e => b _ (a x e)⟩⟩
@[fun_prop] lemma LB.pair {f : E → H} {g : E → F} (h : LB f) (k : LB g) : LB fun x => (f x,g x) := ⟨h.m.prodMk k.m,fun R => by
  obtain ⟨C,a⟩ := h.b R; obtain ⟨D,b⟩ := k.b R; exact ⟨_,fun x e => max_le_max (a x e) (b x e)⟩⟩
@[fun_prop] lemma LB.fst {f : E → F × H} (h : LB f) : LB fun x => (f x).1 := LB.comp ⟨measurable_fst,fun R => ⟨R,fun x e => (norm_fst_le x).trans e⟩⟩ h
@[fun_prop] lemma LB.snd {f : E → F × H} (h : LB f) : LB fun x => (f x).2 := LB.comp ⟨measurable_snd,fun R => ⟨R,fun x e => (norm_snd_le x).trans e⟩⟩ h
lemma LB.of [ProperSpace E] [BorelSpace E] {f : E → ℝ} (h : Continuous f) : LB f := …  -- left out, as it's much like another proof
variable {f g : E → ℝ}
@[fun_prop] lemma LB.add (h : LB f) (k : LB g) : LB fun x => f x+g x := (LB.of continuous_add).comp (h.pair k)
@[fun_prop] lemma LB.sub (h : LB f) (k : LB g) : LB fun x => f x-g x := (LB.of continuous_sub).comp (h.pair k)
@[fun_prop] lemma LB.mul (h : LB f) (k : LB g) : LB fun x => f x*g x := (LB.of continuous_mul).comp (h.pair k)
@[fun_prop] lemma LB.pow (h : LB f) (n : ℕ) : LB fun x => f x^n := (LB.of (continuous_pow n)).comp h
@[fun_prop] lemma LB.div (h : LB f) (c : ℝ) : LB fun x => f x/c := h.mul (.const c⁻¹)
@[fun_prop] lemma LB.cos (h : LB f) : LB fun x => cos (f x) := (LB.of continuous_cos).comp h
@[fun_prop] lemma LB.sin (h : LB f) : LB fun x => sin (f x) := (LB.of continuous_sin).comp h
@[fun_prop] lemma LB.sum {ι : Type} (s : Finset ι) {f : ι → E → ℝ} (h : ∀ i, LB (f i)) : LB fun x => ∑ i ∈ s, f i x := …  -- left out, as it's much like another proof
class CM (μ : Measure E) : Prop extends IsFiniteMeasure μ where
  b : ∃ R, ∀ᵐ x ∂μ, ‖x‖ ≤ R
instance cmProd (μ : Measure E) (ν : Measure F) [a : CM μ] [b : CM ν] : CM (μ.prod ν) where
  b := by
    --> ⊢ ∃ R, ∀ᵐ (x : E × F) ∂μ.prod ν, ‖x‖ ≤ R
    obtain ⟨R,p⟩ := a.b; obtain ⟨S,q⟩ := b.b
    --> R : ℝ;  p : ∀ᵐ (x : E) ∂μ, ‖x‖ ≤ R;  S : ℝ;  q : ∀ᵐ (x : F) ∂ν, ‖x‖ ≤ S
    exact ⟨max R S,by filter_upwards [Measure.quasiMeasurePreserving_fst.ae p,Measure.quasiMeasurePreserving_snd.ae q] with x a b using max_le_max a b⟩
lemma lbi (μ : Measure E) [a : CM μ] (f : E → ℝ) (h : LB f := by fun_prop) : HI μ f (∫ x, f x ∂μ) := by
  obtain ⟨R,p⟩ := a.b; obtain ⟨C,q⟩ := h.b R
  --> R : ℝ;  p : ∀ᵐ (x : E) ∂μ, ‖x‖ ≤ R;  C : ℝ;  q : ∀ (x : E), ‖x‖ ≤ R → ‖f x‖ ≤ C
  exact (Integrable.of_bound h.m.aestronglyMeasurable C (p.mono q)).hi
@[fun_prop] lemma LB.integral (μ : Measure F) [a : CM μ] {f : E → F → ℝ} (h : LB fun p : E × F => f p.1 p.2) : LB fun x => ∫ y, f x y ∂μ :=
  ⟨h.m.stronglyMeasurable.integral_prod_right'.measurable,fun S => by
    --> ⊢ ∃ C, ∀ (x : E), ‖x‖ ≤ S → ‖∫ (y : F), f x y ∂μ‖ ≤ C
    obtain ⟨R,p⟩ := a.b; obtain ⟨C,q⟩ := h.b (max S R)
    --> R : ℝ;  p : ∀ᵐ (x : F) ∂μ, ‖x‖ ≤ R;  C : ℝ;  q : ∀ (x : E × F), ‖x‖ ≤ max S R → ‖f x.1 x.2‖ ≤ C
    exact ⟨_,fun x e => norm_integral_le_of_norm_le_const (p.mono fun y k => q (x,y) (max_le_max e k))⟩⟩
lemma lsw (μ : Measure E) (ν : Measure F) [CM μ] [CM ν] (f : E → F → ℝ) (h : LB fun p : E × F => f p.1 p.2 := by fun_prop) : HI μ (fun x => ∫ y, f x y ∂ν) (∫ y, ∫ x, f x y ∂μ ∂ν) :=
  ⟨(lbi (μ.prod ν) _ h).i.integral_prod_left,integral_integral_swap (lbi _ _ h).i⟩
lemma lp1 (μ : Measure E) (ν : Measure F) [CM μ] [CM ν] (f : E × F → ℝ) (h : LB f := by fun_prop) : HI μ (fun x => ∫ y, f (x,y) ∂ν) (∫ p, f p ∂μ.prod ν) :=
  ⟨(lbi (μ.prod ν) _ h).i.integral_prod_left,(integral_prod _ (lbi _ _ h).i).symm⟩
lemma lp2 (μ : Measure E) (ν : Measure F) [CM μ] [CM ν] (f : E × F → ℝ) (h : LB f := by fun_prop) : HI ν (fun y => ∫ x, f (x,y) ∂μ) (∫ p, f p ∂μ.prod ν) :=
  ⟨(lbi (μ.prod ν) _ h).i.integral_prod_right,(integral_prod_symm _ (lbi _ _ h).i).symm⟩
abbrev rg := Finset.range
lemma dual (μ : Measure E) [CM μ] (K) (e : ℕ → E → ℝ) (z : ℕ → ℝ) {A B : E → ℝ} (he : ∀ k, LB (e k)) (hf : LB f) (hA : LB A) (hB : LB B) (h : ∀ x, 0<A x ∧ B x=1/A x) :
    2*∑ k ∈ rg K, z k*(∫ x, e k x*f x ∂μ)-∑ k ∈ rg K, ∑ l ∈ rg K, z k*z l*(∫ x, e k x*e l x*B x ∂μ) ≤ ∫ x, A x*f x^2 ∂μ := by
  refine (((HI.sum _ fun k _ => (lbi μ fun x => e k x*f x).mul _).mul 2).sub (HI.sum _ fun k _ => HI.sum _ fun l _ => (lbi μ fun x => e k x*e l x*B x).mul _)).le (lbi μ _) fun x => ?_
  --> x : E
  --> ⊢ 2 * ∑ i ∈ rg K, z i * (e i x * f x) - ∑ i ∈ rg K, ∑ i_1 ∈ rg K, z i * z i_1 * (e i x * e i_1 x * B x) ≤ A x * f x ^ 2
  simp only [←mul_assoc,←Finset.sum_mul]
  --> ⊢ (2 * ∑ i ∈ rg K, z i * e i x) * f x - (∑ i ∈ rg K, ∑ i_1 ∈ rg K, z i * z i_1 * e i x * e i_1 x) * B x ≤ A x * f x ^ 2
  simp only [show ∀ k l, z k*z l*e k x*e l x = (z k*e k x)*(z l*e l x) by intros; ring,←Finset.sum_mul_sum]
  --> ⊢ (2 * ∑ i ∈ rg K, z i * e i x) * f x - ((∑ i ∈ rg K, z i * e i x) * ∑ i ∈ rg K, z i * e i x) * B x ≤ A x * f x ^ 2
  generalize ∑ k ∈ rg K, z k*e k x = S
  --> S : ℝ  ⊢ 2 * S * f x - S * S * B x ≤ A x * f x ^ 2
  obtain ⟨p,q⟩ := h x; rw [q]; field_simp; /-> p : 0 < A x;  q : B x = 1 / A x  ⊢ S * (2 * f x * A x - S) ≤ f x ^ 2 * A x ^ 2 -/ nlinarith [sq_nonneg (S-A x*f x)]
end
structure Fr where
  n : ℕ
  K : ℕ
  L : ℝ
  x : ℕ → ℝ
  e : ℕ → ℕ → ℝ
  d : ℕ → ℝ
  A : ℕ → ℝ
  B : ℕ → ℝ
def Fr.h (F : Fr) (i : ℕ) := F.x (i+1)-F.x i
def Fr.c (F : Fr) (i : ℕ) := 2*F.A i/(F.x (i+1)-F.x (i-1))
structure Fr.OK (F : Fr) : Prop where
  n : 0<F.n
  L : 0<F.L
  A0 : F.A 0=0
  An : F.A F.n=0
  nd : ∀ i<F.n+1, F.x i<F.x (i+1) ∧ 0 ≤ F.A i ∧ F.A i+F.B i^2 ≤ |F.x i^2-1|
  po : ∀ i<F.n, (F.L+1)*F.h i^2 ≤ (F.B i+F.B (i+1))^2
  be : Numerics.psd F.K fun k l => (if k=l then 1 else 0)-∑ i ∈ rg F.n, F.h i*(F.e k i*F.e l i)
  ki : Numerics.psd F.n fun i j => (if i=j then F.c i+F.c (i+1)-F.L*F.h i else 0)-(if i+1=j then 2*F.c j else 0)+∑ k ∈ rg F.K, F.d k*(F.h i*F.e k i)*(F.h j*F.e k j)
structure Re (F : Fr) (μ : Measure ℝ) (ix : ℝ → ℕ) : Prop where
  m : Measurable ix
  lt : ∀ s, ix s<F.n
  int : ∀ c : ℕ → ℝ, ∫ s, c (ix s) ∂μ = ∑ i ∈ rg F.n, F.h i*c i
  be : ∀ f : ℝ → ℝ, LB f → ∑ k ∈ rg F.K, (∫ s, F.e k (ix s)*f s ∂μ)^2 ≤ ∫ s, f s^2 ∂μ
  ki : ∀ f g : ℝ → ℝ, (∀ s, HasDerivAt f (g s) s) → LB g → F.L*(∫ s, f s^2 ∂μ)-∑ k ∈ rg F.K, F.d k*(∫ s, F.e k (ix s)*f s ∂μ)^2 ≤ ∫ s, g s^2 ∂μ
lemma lbst {E ι : Type} [NormedAddCommGroup E] [MeasurableSpace E] [MeasurableSpace ι] [DiscreteMeasurableSpace ι] {ix : E → ι} (m : Measurable ix) (S : Finset ι) (h : ∀ x, ix x ∈ S) (c : ι → ℝ) : LB fun x => c (ix x) :=
  ⟨Measurable.of_discrete.comp m,fun _ => ⟨∑ i ∈ S, ‖c i‖,fun x _ => Finset.single_le_sum (f:=fun i => ‖c i‖) (fun _ _ => norm_nonneg _) (h x)⟩⟩
abbrev mI (a b : ℝ) : Measure ℝ := volume.restrict (Ioc a b)
instance cmI (a b) : CM (mI a b) where
  b := ⟨_,(ae_restrict_mem measurableSet_Ioc).mono fun x h => abs_le_max_abs_abs h.1.le h.2⟩
lemma ftc {a b} (h : a ≤ b) {f g : ℝ → ℝ} (d : ∀ s, HasDerivAt f (g s) s) (k : LB g := by fun_prop) : HI (mI a b) g (f b-f a) :=
  ⟨(lbi _ g).i,by rw [←intervalIntegral.integral_of_le h]; /-> ⊢ ∫ (x : ℝ) in a..b, g x = f b - f a -/ exact intervalIntegral.integral_eq_sub_of_hasDerivAt (fun s _ => d s) ⟨(lbi _ g).i,(lbi _ g).i⟩⟩
lemma lbd {f g : ℝ → ℝ} (d : ∀ s, HasDerivAt f (g s) s) : LB f := .of (continuous_iff_continuousAt.2 fun s => (d s).continuousAt)
lemma HI.ile {a b p q f g} (h : HI (mI a b) f p) (k : HI (mI a b) g q) (e : ∀ s ∈ Ioo a b, f s ≤ g s) : p ≤ q :=
  h.ale k (by rw [mI,←restrict_Ioo_eq_restrict_Ioc]; /-> ⊢ ∀ᵐ (x : ℝ) ∂volume.restrict (Ioo a b), f x ≤ g x -/ exact ae_restrict_of_forall_mem measurableSet_Ioo e)
lemma cellpt {p q h L M A A' B B' V I : ℝ} (t t' g : ℝ) (hp : 0<p) (hq : 0<q) (e : h=p+q) (hL : 0<L) (a : 0 ≤ A) (a' : 0 ≤ A') (po : (L+1)*h^2 ≤ (B+B')^2)
    (m : q*(A+B^2)+p*(A'+B'^2) ≤ h*(M+p*q)) (v : V^2/p+V^2/q ≤ I) : 2*((q*A*t+p*A'*t')/h-L*V)*g-(q*A*t^2+p*A'*t'^2+L*I)/h ≤ M*g^2 := by
  have h0 : 0<h := by linarith
  have k : (L+1)*h*p*q ≤ q*B^2+p*B'^2 := by
    refine le_of_mul_le_mul_left ?_ h0; subst e
    --> po : (L + 1) * (p + q) ^ 2 ≤ (B + B') ^ 2
    --> m : q * (A + B ^ 2) + p * (A' + B' ^ 2) ≤ (p + q) * (M + p * q);  h0 : 0 < p + q
    --> ⊢ (p + q) * ((L + 1) * (p + q) * p * q) ≤ (p + q) * (q * B ^ 2 + p * B' ^ 2)
    nlinarith only [mul_le_mul_of_nonneg_left po (mul_pos hp hq).le,sq_nonneg (q*B-p*B')]
  have w : 0 ≤ h*p*q*g^2+2*h*V*g+I := by
    have : h*(p*q*g+V)^2/(p*q) = h*p*q*g^2+2*h*V*g+(V^2/p+V^2/q) := by subst e; field_simp; /-> po : (L + 1) * (p + q) ^ 2 ≤ (B + B') ^ 2;  m : q * (A + B ^ 2) + p * (A' + B' ^ 2) ≤ (p + q) * (M + p * q);  h0 : 0 < p + q;  k : (L + 1) * (p + q) * p * q ≤ q * B ^ 2 + p * B' ^ 2  ⊢ (p + q) * (p * q * g + V) ^ 2 = p * q * (p + q) * g * (p * q * g + V * 2) + V ^ 2 * (q + p) -/ ring
    linarith [show 0 ≤ h*(p*q*g+V)^2/(p*q) by positivity]
  field_simp
  --> ⊢ 2 * (q * A * t + p * A' * t' - h * L * V) * g - (q * A * t ^ 2 + p * A' * t' ^ 2 + L * I) ≤ h * g ^ 2 * M
  linarith [mul_le_mul_of_nonneg_right k (sq_nonneg g),mul_le_mul_of_nonneg_right m (sq_nonneg g),mul_nonneg hL.le w,show 0 ≤ q*A*(g-t)^2+p*A'*(g-t')^2 by positivity]
lemma cell1 {X m f g : ℝ → ℝ} {a b L A A' B B' u h : ℝ} (t t' : ℝ) (dX : ∀ s, HasDerivAt X (m s) s) (df : ∀ s, HasDerivAt f (g s) s) (cm : Continuous m) (lg : LB g) (ab : a<b) (eh : h=X b-X a) (h0 : 0<h)
    (hL : 0<L) (a0 : 0 ≤ A) (a1 : 0 ≤ A') (po : (L+1)*h^2 ≤ (B+B')^2) (hu : ∫ s, m s*f s ∂mI a b = h*u)
    (H : ∀ s ∈ Ioo a b, 0 < m s ∧ X a<X s ∧ X s<X b ∧ (X b-X s)*(A+B^2)+(X s-X a)*(A'+B'^2) ≤ h*(m s^2+(X s-X a)*(X b-X s))) :
    2*A'*t'*(f b-u)-2*A*t*(f a-u)-h/2*(A*t^2+A'*t'^2)+L*((∫ s, m s*f s^2 ∂mI a b)-h*u^2) ≤ ∫ s, m s*g s^2 ∂mI a b := by
  have lX := lbd dX; have lf := lbd df
  --> lX : LB X;  lf : LB f
  have lm := LB.of cm
  --> lm : LB m
  have cf : Continuous f := continuous_iff_continuousAt.2 fun s => (df s).continuousAt
  obtain ⟨V,dV,Va⟩ : ∃ V : ℝ → ℝ, (∀ s, HasDerivAt V (m s*(f s-u)) s) ∧ V a=0 :=
    ⟨_,fun s => ((by fun_prop : Continuous fun s => m s*(f s-u)).integral_hasStrictDerivAt a s).hasDerivAt,by simp⟩
  have lV := lbd dV
  --> lV : LB V
  have U := lbi (mI a b) fun s => m s*f s
  --> U : HI (mI a b) (fun s => m s * f s) (∫ (x : ℝ), m x * f x ∂mI a b)
  rw [hu] at U
  --> U : HI (mI a b) (fun s => m s * f s) (h * u)
  have Vb : V b=0 := by
    have := (ftc ab.le dV).e.symm.trans ((U.sub ((ftc ab.le dX).mul u)).cg (fun s => by ring) rfl).e
    --> this : V b - V a = h * u - u * (X b - X a)
    rw [←eh] at this; /-> this : V b - V a = h * u - u * h -/ linarith
  have II := (((lbi (mI a b) fun s => m s*f s^2).sub (U.mul (2*u))).add ((ftc ab.le dX).mul (u^2))).cg (g:=fun s => m s*(f s-u)^2) (b:=(∫ s, m s*f s^2 ∂mI a b)-h*u^2) (fun s => by ring) (by rw [←eh]; /-> ⊢ ∫ (x : ℝ), m x * f x ^ 2 ∂mI a b - 2 * u * (h * u) + u ^ 2 * h = ∫ (s : ℝ), m s * f s ^ 2 ∂mI a b - h * u ^ 2 -/ ring)
  --> II : HI (mI a b) (fun s => m s * (f s - u) ^ 2) (∫ (s : ℝ), m s * f s ^ 2 ∂mI a b - h * u ^ 2)
  generalize (∫ s, m s*f s^2 ∂mI a b)-h*u^2 = I at II ⊢
  --> I : ℝ;  II : HI (mI a b) (fun s => m s * (f s - u) ^ 2) I
  --> ⊢ … + L * I ≤ ∫ (s : ℝ), m s * g s ^ 2 ∂mI a b
  have CS (p q) (e1 : a ≤ p) (e2 : p ≤ q) (e3 : q ≤ b) (e4 : X p<X q) : (V q-V p)^2/(X q-X p) ≤ ∫ s, m s*(f s-u)^2 ∂mI p q := by
    let c := (V q-V p)/(X q-X p)
    refine le_trans (le_of_eq ?_) ((((ftc e2 dV).mul (2*c)).sub ((ftc e2 dX).mul (c^2))).ile (lbi _ _) fun s k => ?_)
    --> ⊢ (V q - V p) ^ 2 / (X q - X p) = 2 * c * (V q - V p) - c ^ 2 * (X q - X p)
    · have := sub_pos.2 e4; unfold c; field_simp; /-> this : 0 < X q - X p  ⊢ (V q - V p) ^ 2 = (V q - V p) ^ 2 * (2 - 1) -/ ring
    --> s : ℝ;  k : s ∈ Ioo p q  ⊢ 2 * c * (m s * (f s - u)) - c ^ 2 * m s ≤ m s * (f s - u) ^ 2
    · linarith [mul_nonneg (H s ⟨e1.trans_lt k.1,k.2.trans_le e3⟩).1.le (sq_nonneg (f s-u-c))]
  have D (s) : HasDerivAt (fun s => 2*(((X b-X s)*A*t+(X s-X a)*A'*t')/h-L*V s)*(f s-u)-((X s-X a)^2*(A'*t'^2/2)-(X b-X s)^2*(A*t^2/2)+L*I*X s)/h)
      (2*(((X b-X s)*A*t+(X s-X a)*A'*t')/h-L*V s)*g s-m s*(((X b-X s)*A*t^2+(X s-X a)*A'*t'^2+L*I)/h)+2*(A'*t'-A*t)/h*(m s*(f s-u))-2*L*(m s*(f s-u)^2)) s := by
    have p := (dX s).sub_const (X a); have q := (dX s).const_sub (X b)
    --> p : HasDerivAt (fun x => X x - X a) (m s) s;  q : HasDerivAt (fun x => X b - X x) (-m s) s
    exact ((((((((q.mul_const A).mul_const t).fun_add ((p.mul_const A').mul_const t')).div_const h).fun_sub ((dV s).const_mul L)).const_mul 2).fun_mul ((df s).sub_const u)).fun_sub (((((p.fun_pow 2).mul_const _).fun_sub ((q.fun_pow 2).mul_const _)).fun_add ((dX s).const_mul _)).div_const h)).congr_deriv (by norm_num; /-> ⊢ 2 * ((-(m s * A * t) + m s * A' * t') / h - L * (m s * (f s - u))) * (f s - u) + … - (2 * (X s - X a) * m s * (A' * t' ^ 2 / 2) + 2 * (X b - X s) * m s * (A * t ^ 2 / 2) + L * I * m s) / h = 2 * (((X b - X s) * A * t + (X s - X a) * A' * t') / h - L * V s) * g s - … + … - 2 * L * (m s * (f s - u) ^ 2) -/ ring)
  refine le_trans (le_of_eq ?_) ((((ftc ab.le D).sub ((ftc ab.le dV).mul (2*(A'*t'-A*t)/h))).add (II.mul (2*L))).ile (lbi _ _) fun s k => ?_)
  --> ⊢ … = 2 * (((X b - X b) * A * t + (X b - X a) * A' * t') / h - L * V b) * (f b - u) - ((X b - X a) ^ 2 * (A' * t' ^ 2 / 2) - (X b - X b) ^ 2 * (A * t ^ 2 / 2) + L * I * X b) / h - (2 * (((X b - X a) * A * t + (X a - X a) * A' * t') / h - L * V a) * (f a - u) - ((X a - X a) ^ 2 * (A' * t' ^ 2 / 2) - (X b - X a) ^ 2 * (A * t ^ 2 / 2) + L * I * X a) / h) - 2 * (A' * t' - A * t) / h * (V b - V a) + 2 * L * I
  · simp only [Va,Vb,←eh,sub_self]; field_simp; rw [eh]; ring
  --> s : ℝ;  k : s ∈ Ioo a b
  --> ⊢ 2 * (((X b - X s) * A * t + (X s - X a) * A' * t') / h - L * V s) * g s - m s * (((X b - X s) * A * t ^ 2 + (X s - X a) * A' * t' ^ 2 + L * I) / h) + 2 * (A' * t' - A * t) / h * (m s * (f s - u)) - 2 * L * (m s * (f s - u) ^ 2) - 2 * (A' * t' - A * t) / h * (m s * (f s - u)) + 2 * L * (m s * (f s - u) ^ 2) ≤ m s * g s ^ 2
  obtain ⟨m0,x1,x2,x3⟩ := H s k
  --> m0 : 0 < m s;  x1 : X a < X s;  x2 : X s < X b
  --> x3 : (X b - X s) * (A + B ^ 2) + (X s - X a) * (A' + B' ^ 2) ≤ h * (m s ^ 2 + (X s - X a) * (X b - X s))
  have v := add_le_add (CS a s le_rfl k.1.le k.2.le x1) (CS s b k.1.le k.2.le le_rfl x2)
  --> v : (V s - V a) ^ 2 / (X s - X a) + (V b - V s) ^ 2 / (X b - X s) ≤ ∫ (s : ℝ), m s * (f s - u) ^ 2 ∂mI a s + ∫ (s : ℝ), m s * (f s - u) ^ 2 ∂mI s b
  rw [←setIntegral_union (Ioc_disjoint_Ioc_of_le le_rfl) measurableSet_Ioc (lbi _ fun s => m s*(f s-u)^2).i (lbi _ fun s => m s*(f s-u)^2).i,Ioc_union_Ioc_eq_Ioc k.1.le k.2.le,II.e,Va,Vb,sub_zero,zero_sub,neg_sq] at v
  --> v : V s ^ 2 / (X s - X a) + V s ^ 2 / (X b - X s) ≤ I
  obtain ⟨w,e⟩ : ∃ w, g s=m s*w := ⟨g s/m s,by field_simp⟩
  have := mul_le_mul_of_nonneg_left (cellpt t t' w (sub_pos.2 x1) (sub_pos.2 x2) (by linarith) hL a0 a1 po x3 v) m0.le
  --> this : m s * (2 * (((X b - X s) * A * t + (X s - X a) * A' * t') / h - L * V s) * w - ((X b - X s) * A * t ^ 2 + (X s - X a) * A' * t' ^ 2 + L * I) / h) ≤ m s * (m s ^ 2 * w ^ 2)
  rw [e]; /-> ⊢ … * (m s * w) - … + … - 2 * L * (m s * (f s - u) ^ 2) - … + 2 * L * (m s * (f s - u) ^ 2) ≤ m s * (m s * w) ^ 2 -/ linear_combination this
lemma Fr.OK.disc {F : Fr} (O : F.OK) (u f : ℕ → ℝ) : ∃ t : ℕ → ℝ, 0 ≤ ∑ i ∈ rg F.n, (2*F.A (i+1)*t (i+1)*(f (i+1)-u i)-2*F.A i*t i*(f i-u i)-F.h i/2*(F.A i*t i^2+F.A (i+1)*t (i+1)^2)-F.L*F.h i*u i^2)+∑ k ∈ rg F.K, F.d k*(∑ i ∈ rg F.n, F.e k i*(F.h i*u i))^2 := by
  let t (i) := 2*(u i-u (i-1))/(F.x (i+1)-F.x (i-1))
  refine ⟨t,(O.ki u).trans_eq ?_⟩
  --> ⊢ ∑ i ∈ Finset.range F.n, ∑ j ∈ Finset.range F.n, u i * (fun i j => ((if i = j then F.c i + F.c (i + 1) - F.L * F.h i else 0) - if i + 1 = j then 2 * F.c j else 0) + ∑ k ∈ rg F.K, F.d k * (F.h i * F.e k i) * (F.h j * F.e k j)) i j * u j = …
  simp only [mul_add (u _),add_mul _ _ (u _),Finset.sum_add_distrib]; congr 1
  --> ⊢ ∑ x ∈ Finset.range F.n, ∑ x_1 ∈ Finset.range F.n, u x * ((if x = x_1 then F.c x + F.c (x + 1) - F.L * F.h x else 0) - if x + 1 = x_1 then 2 * F.c x_1 else 0) * u x_1 = …
  · let T (i) := 2*F.A i*t i*(f i-u i)+F.h i/2*F.A i*t i^2+F.c i*u i^2
    have Z := Finset.sum_range_sub T F.n
    --> Z : ∑ i ∈ Finset.range F.n, (T (i + 1) - T i) = T F.n - T 0
    rw [show T F.n-T 0=0 by simp [T,Fr.c,O.A0,O.An]] at Z
    --> Z : ∑ i ∈ Finset.range F.n, (T (i + 1) - T i) = 0
    refine (add_eq_left.2 Z).symm.trans ?_
    --> ⊢ … + ∑ i ∈ Finset.range F.n, (T (i + 1) - T i) = …
    rw [←Finset.sum_add_distrib]; refine Finset.sum_congr rfl fun i hi => ?_
    --> i : ℕ;  hi : i ∈ rg F.n
    --> ⊢ ∑ x ∈ Finset.range F.n, u i * ((if i = x then F.c i + F.c (i + 1) - F.L * F.h i else 0) - if i + 1 = x then 2 * F.c x else 0) * u x + (T (i + 1) - T i) = … - F.L * F.h i * u i ^ 2
    simp only [mul_sub (u _),sub_mul _ _ (u _),Finset.sum_sub_distrib,mul_ite,ite_mul,mul_zero,zero_mul,Finset.sum_ite_eq,hi,if_true]
    --> ⊢ (u i * (F.c i + F.c (i + 1)) * u i - u i * (F.L * F.h i) * u i - if i + 1 ∈ Finset.range F.n then u i * (2 * F.c (i + 1)) * u (i + 1) else 0) + (T (i + 1) - T i) = …
    rw [Finset.mem_range] at hi
    --> hi : i < F.n
    rw [ite_eq_left_iff.2 fun k => by simp [show i+1=F.n by simp at k; omega,Fr.c,O.An]]
    --> ⊢ … - u i * (2 * F.c (i + 1)) * u (i + 1) + (T (i + 1) - T i) = …
    have : F.x (i+1+1)-F.x i ≠ 0 := by linarith [(O.nd i (by omega)).1,(O.nd (i+1) (by omega)).1]
    simp only [T]; generalize t i = a; generalize F.c i = b
    --> a b : ℝ  ⊢ (long)
    simp only [t,Fr.c,Fr.h,Nat.add_sub_cancel]; field_simp; ring
  --> ⊢ ∑ x ∈ Finset.range F.n, ∑ x_1 ∈ Finset.range F.n, (u x * ∑ k ∈ rg F.K, F.d k * (F.h x * F.e k x) * (F.h x_1 * F.e k x_1)) * u x_1 = …
  · simp only [sq,Finset.mul_sum,Finset.sum_mul]; rw [Finset.sum_comm_cycle]; congr! 3; /-> x✝² : ℕ;  a✝² : x✝² ∈ rg F.K;  x✝¹ : ℕ;  a✝¹ : x✝¹ ∈ rg F.n;  x✝ : ℕ;  a✝ : x✝ ∈ rg F.n  ⊢ u x✝¹ * (F.d x✝² * (F.h x✝¹ * F.e x✝² x✝¹) * (F.h x✝ * F.e x✝² x✝)) * u x✝ = F.d x✝² * (F.e x✝² x✝ * (F.h x✝ * u x✝) * (F.e x✝² x✝¹ * (F.h x✝¹ * u x✝¹))) -/ ring
lemma findix (S : ℕ → ℝ) (n : ℕ) (s) (a : S 0<s) (b : s ≤ S n) : ∃ i<n, s ∈ Ioc (S i) (S (i+1)) := by
  induction n with
  | zero => linarith
  | succ n ih =>
    rcases le_or_gt s (S n) with h|h
    · obtain ⟨i,p,q⟩ := ih h; exact ⟨i,by omega,q⟩
    · exact ⟨n,by omega,h,b⟩
lemma realize {F : Fr} (O : F.OK) {X m : ℝ → ℝ} {T : ℝ} (T0 : 0<T) (dX : ∀ s, HasDerivAt X (m s) s) (cm : Continuous m) (X0 : X 0=F.x 0) (XT : X T=F.x F.n) (mp : ∀ s ∈ Ioo 0 T, 0 < m s) (σ : ℝ) (hσ : σ=1 ∨ σ= -1) (m2 : ∀ s, m s^2=σ*(X s^2-1)) :
    ∃ μ ix, CM μ ∧ Re F μ ix ∧ (∀ f : ℝ → ℝ, ∫ s, f s ∂μ = ∫ s in Ioo 0 T, m s*f s) ∧ ∀ s ∈ Ioo 0 T, F.x (ix s) ≤ X s ∧ X s ≤ F.x (ix s+1) := by
  classical
  have lm := LB.of cm
  --> lm : LB m
  have cX : Continuous X := continuous_iff_continuousAt.2 fun s => (dX s).continuousAt
  have mo : StrictMonoOn X (Icc 0 T) := strictMonoOn_of_deriv_pos (convex_Icc _ _) cX.continuousOn fun s h => by rw [(dX s).deriv]; /-> s : ℝ;  h : s ∈ interior (Icc 0 T)  ⊢ 0 < m s -/ exact mp s (by simpa using h)
  have xm (i j) (a : i ≤ j) (b : j ≤ F.n) : F.x i ≤ F.x j := by
    induction j,a using Nat.le_induction with
    --> b : i ≤ F.n  ⊢ F.x i ≤ F.x i
    | base => rfl
    --> ih : j ≤ F.n → F.x i ≤ F.x j;  b : j + 1 ≤ F.n  ⊢ F.x i ≤ F.x (j + 1)
    | succ j a ih => exact (ih (by omega)).trans (O.nd j (by omega)).1.le
  have ex (i) (h : i ≤ F.n) : ∃ s ∈ Icc 0 T, X s=F.x i := intermediate_value_Icc T0.le cX.continuousOn ⟨X0 ▸ xm _ _ (by omega) h,XT ▸ xm _ _ h le_rfl⟩
  choose! S S1 S2 using ex
  --> S : ℕ → ℝ;  S1 : ∀ i ≤ F.n, S i ∈ Icc 0 T;  S2 : ∀ i ≤ F.n, X (S i) = F.x i
  have Sm (i j) (a : i ≤ j) (b : j ≤ F.n) : S i ≤ S j := (mo.le_iff_le (S1 i (a.trans b)) (S1 j b)).1 (by rw [S2 i (a.trans b),S2 j b]; /-> i j : ℕ;  a : i ≤ j;  b : j ≤ F.n  ⊢ F.x i ≤ F.x j -/ exact xm i j a b)
  have Sl (i) (b : i<F.n) : S i<S (i+1) := (mo.lt_iff_lt (S1 i b.le) (S1 _ b)).1 (by rw [S2 i b.le,S2 _ b]; /-> i : ℕ;  b : i < F.n  ⊢ F.x i < F.x i.succ -/ exact (O.nd i (by omega)).1)
  have S0 : S 0=0 := mo.injOn (S1 0 (by omega)) ⟨le_rfl,T0.le⟩ (by rw [S2 0 (by omega),X0])
  have Sn : S F.n=T := mo.injOn (S1 _ le_rfl) ⟨T0.le,le_rfl⟩ (by rw [S2 _ le_rfl,XT])
  have n0 := O.n
  --> n0 : 0 < F.n
  have E (s : ℝ) : ∃ i, s ≤ S (i+1) ∨ i+1=F.n := ⟨F.n-1,.inr (by omega)⟩
  obtain ⟨ix,im,lt,ie⟩ : ∃ ix : ℝ → ℕ, Measurable ix ∧ (∀ s, ix s<F.n) ∧ ∀ i<F.n, ∀ s ∈ Ioc (S i) (S (i+1)), ix s=i := by
    refine ⟨fun s => Nat.find (E s),measurable_find E fun k => measurableSet_Iic.union (.const _),fun s => (Nat.find_le (n:=F.n-1) (.inr (by omega))).trans_lt (by omega),fun i a s b => (Nat.find_eq_iff _).2 ⟨.inl b.2,fun j c => ?_⟩⟩
    --> i : ℕ;  a : i < F.n;  s : ℝ;  b : s ∈ Ioc (S i) (S (i + 1));  j : ℕ;  c : j < i
    --> ⊢ ¬(s ≤ S (j + 1) ∨ j + 1 = F.n)
    rintro (d|d); linarith [b.1,Sm (j+1) i c a.le]; /-> d : j + 1 = F.n  ⊢ False -/ omega
  let μ := (volume.restrict (Ioo 0 T)).withDensity fun s => ENNReal.ofReal (m s)
  have C : CM μ := by
    unfold μ; rw [restrict_Ioo_eq_restrict_Ioc]
    --> ⊢ CM ((volume.restrict (Ioc 0 T)).withDensity fun s => ENNReal.ofReal (m s))
    exact {toIsFiniteMeasure := isFiniteMeasure_withDensity_ofReal (lbi _ m).i.2, b := (cmI 0 T).b.imp fun R h => (withDensity_absolutelyContinuous _ _).ae_le h}
  have I (f : ℝ → ℝ) : ∫ s, f s ∂μ = ∫ s in Ioo 0 T, m s*f s := by
    rw [integral_withDensity_eq_integral_toReal_smul (by fun_prop) (by simp)]
    --> ⊢ ∫ (x : ℝ) in Ioo 0 T, (ENNReal.ofReal (m x)).toReal • f x = ∫ (s : ℝ) in Ioo 0 T, m s * f s
    exact setIntegral_congr_fun measurableSet_Ioo fun s h => by simp [(mp s h).le]
  clear_value μ
  have st := lbst im (rg F.n) fun s => Finset.mem_range.2 (lt s)
  --> st : ∀ (c : ℕ → ℝ), LB fun x => c (ix x)
  have sp (c : ℕ → ℝ) (f : ℝ → ℝ) (l : LB f) : ∫ s, c (ix s)*f s ∂μ = ∑ i ∈ rg F.n, c i*∫ s, m s*f s ∂mI (S i) (S (i+1)) := by
    have L := lm.mul ((st c).mul l)
    --> L : LB fun x => m x * (c (ix x) * f x)
    have := intervalIntegral.sum_integral_adjacent_intervals (μ:=volume) (a:=S) (n:=F.n) fun k _ => ⟨(lbi _ _ L).i,(lbi _ _ L).i⟩
    --> this : ∑ k ∈ Finset.range F.n, ∫ (x : ℝ) in S k..S (k + 1), m x * (c (ix x) * f x) = ∫ (x : ℝ) in S 0..S F.n, m x * (c (ix x) * f x)
    rw [S0,Sn,intervalIntegral.integral_of_le T0.le,integral_Ioc_eq_integral_Ioo] at this
    --> this : … = ∫ (t : ℝ) in Ioo 0 T, m t * (c (ix t) * f t) ∂volume
    rw [I,←this]; refine Finset.sum_congr rfl fun i h => ?_
    --> i : ℕ;  h : i ∈ rg F.n
    --> ⊢ ∫ (x : ℝ) in S i..S (i + 1), m x * (c (ix x) * f x) = c i * ∫ (s : ℝ), m s * f s ∂mI (S i) (S (i + 1))
    rw [Finset.mem_range] at h
    --> h : i < F.n
    rw [intervalIntegral.integral_of_le (Sl i h).le,←integral_const_mul]
    --> ⊢ ∫ (x : ℝ) in Ioc (S i) (S (i + 1)), m x * (c (ix x) * f x) ∂volume = ∫ (a : ℝ), c i * (m a * f a) ∂mI (S i) (S (i + 1))
    exact setIntegral_congr_fun measurableSet_Ioc fun s k => by simp only [ie i h s k]; /-> s : ℝ;  k : s ∈ Ioc (S i) (S (i + 1))  ⊢ m s * (c i * f s) = c i * (m s * f s) -/ ring
  have si (c : ℕ → ℝ) : ∫ s, c (ix s) ∂μ = ∑ i ∈ rg F.n, F.h i*c i := by
    have := sp c _ (.const 1); simp only [mul_one] at this
    --> this : ∫ (s : ℝ), c (ix s) ∂μ = ∑ x ∈ rg F.n, c x * ∫ (s : ℝ), m s ∂mI (S x) (S (x + 1))
    rw [this]; refine Finset.sum_congr rfl fun i h => ?_
    --> i : ℕ;  h : i ∈ rg F.n  ⊢ c i * ∫ (s : ℝ), m s ∂mI (S i) (S (i + 1)) = F.h i * c i
    rw [Finset.mem_range] at h
    --> h : i < F.n
    rw [(ftc (Sl i h).le dX).e,S2 _ h,S2 _ h.le,mul_comm]; /-> ⊢ (F.x i.succ - F.x i) * c i = F.h i * c i -/ rfl
  refine ⟨μ,ix,C,⟨im,lt,si,fun f l => ?_,fun f g d l => ?_⟩,I,fun s h => ?_⟩
  --> f : ℝ → ℝ;  l : LB f  ⊢ ∑ k ∈ rg F.K, (∫ (s : ℝ), F.e k (ix s) * f s ∂μ) ^ 2 ≤ ∫ (s : ℝ), f s ^ 2 ∂μ
  · let z (k) := ∫ s, F.e k (ix s)*f s ∂μ
    have a := dual μ F.K _ z (fun k => st (F.e k)) l (.const 1) (.const 1) (by simp)
    --> a : 2 * ∑ k ∈ rg F.K, z k * ∫ (x : ℝ), F.e k (ix x) * f x ∂μ - ∑ k ∈ rg F.K, ∑ l ∈ rg F.K, z k * z l * ∫ (x : ℝ), F.e k (ix x) * F.e l (ix x) * 1 ∂μ ≤ ∫ (x : ℝ), 1 * f x ^ 2 ∂μ
    have b := O.be z
    simp only [mul_one,fun k l => si fun i => F.e k i*F.e l i] at a
    --> a : … - ∑ x ∈ rg F.K, ∑ x_1 ∈ rg F.K, z x * z x_1 * ∑ i ∈ rg F.n, F.h i * (F.e x i * F.e x_1 i) ≤ ∫ (x : ℝ), 1 * f x ^ 2 ∂μ
    simp only [mul_right_comm _ (_-_),mul_sub,sub_mul,mul_ite,ite_mul,mul_one,mul_zero,zero_mul,Finset.sum_sub_distrib,Finset.sum_ite_eq,Finset.sum_ite_mem,Finset.inter_self,mul_right_comm _ (Finset.sum _ _)] at b
    --> b : 0 ≤ ∑ x ∈ Finset.range F.K, z x * z x - ∑ x ∈ Finset.range F.K, ∑ x_1 ∈ Finset.range F.K, z x * z x_1 * ∑ i ∈ rg F.n, F.h i * (F.e x i * F.e x_1 i)
    simp only [sq,z,rg,one_mul] at a b ⊢; linarith
  --> f g : ℝ → ℝ;  d : ∀ (s : ℝ), HasDerivAt f (g s) s;  l : LB g
  --> ⊢ F.L * ∫ (s : ℝ), f s ^ 2 ∂μ - ∑ k ∈ rg F.K, F.d k * (∫ (s : ℝ), F.e k (ix s) * f s ∂μ) ^ 2 ≤ ∫ (s : ℝ), g s ^ 2 ∂μ
  · have lf := lbd d
    --> lf : LB f
    let u (i) := (∫ s, m s*f s ∂mI (S i) (S (i+1)))/F.h i
    have hp (i) (h : i<F.n) : 0<F.h i := sub_pos.2 (O.nd i (by omega)).1
    have hu (i) (h : i<F.n) : ∫ s, m s*f s ∂mI (S i) (S (i+1)) = F.h i*u i := (mul_div_cancel₀ _ (hp i h).ne').symm
    obtain ⟨t,D⟩ := O.disc u fun i => f (S i)
    --> t : ℕ → ℝ
    --> D : 0 ≤ ∑ i ∈ rg F.n, (2 * F.A (i + 1) * t (i + 1) * (f (S (i + 1)) - u i) - 2 * F.A i * t i * (f (S i) - u i) - F.h i / 2 * (F.A i * t i ^ 2 + F.A (i + 1) * t (i + 1) ^ 2) - F.L * F.h i * u i ^ 2) + ∑ k ∈ rg F.K, F.d k * (∑ i ∈ rg F.n, F.e k i * (F.h i * u i)) ^ 2
    have e1 (k) : ∫ s, F.e k (ix s)*f s ∂μ = ∑ i ∈ rg F.n, F.e k i*(F.h i*u i) := (sp _ f lf).trans (Finset.sum_congr rfl fun i h => by rw [hu i (Finset.mem_range.1 h)])
    have e2 := sp fun _ => 1
    --> e2 : ∀ (f : ℝ → ℝ), LB f → ∫ (s : ℝ), 1 * f s ∂μ = ∑ i ∈ rg F.n, 1 * ∫ (s : ℝ), m s * f s ∂mI (S i) (S (i + 1))
    simp only [one_mul] at e2
    --> e2 : ∀ (f : ℝ → ℝ), LB f → ∫ (s : ℝ), f s ∂μ = ∑ x ∈ rg F.n, ∫ (s : ℝ), m s * f s ∂mI (S x) (S (x + 1))
    simp only [e1]; rw [e2 _ (lf.pow 2),e2 _ (l.pow 2)]
    --> ⊢ F.L * ∑ x ∈ rg F.n, ∫ (s : ℝ), m s * f s ^ 2 ∂mI (S x) (S (x + 1)) - ∑ x ∈ rg F.K, F.d x * (∑ i ∈ rg F.n, F.e x i * (F.h i * u i)) ^ 2 ≤ ∑ x ∈ rg F.n, ∫ (s : ℝ), m s * g s ^ 2 ∂mI (S x) (S (x + 1))
    refine (le_add_of_nonneg_right D).trans ?_
    --> ⊢ … + (∑ i ∈ rg F.n, (2 * F.A (i + 1) * t (i + 1) * (f (S (i + 1)) - u i) - 2 * F.A i * t i * (f (S i) - u i) - F.h i / 2 * (F.A i * t i ^ 2 + F.A (i + 1) * t (i + 1) ^ 2) - F.L * F.h i * u i ^ 2) + ∑ k ∈ rg F.K, F.d k * (∑ i ∈ rg F.n, F.e k i * (F.h i * u i)) ^ 2) ≤ …
    rw [sub_add_add_cancel,Finset.mul_sum,←Finset.sum_add_distrib]; refine Finset.sum_le_sum fun i h => ?_
    --> i : ℕ;  h : i ∈ rg F.n
    --> ⊢ F.L * ∫ (s : ℝ), m s * f s ^ 2 ∂mI (S i) (S (i + 1)) + … ≤ ∫ (s : ℝ), m s * g s ^ 2 ∂mI (S i) (S (i + 1))
    rw [Finset.mem_range] at h
    --> h : i < F.n
    have n1 := O.nd i (by omega); have n2 := O.nd (i+1) (by omega)
    --> n1 : F.x i < F.x (i + 1) ∧ 0 ≤ F.A i ∧ F.A i + F.B i ^ 2 ≤ |F.x i ^ 2 - 1|
    --> n2 : F.x (i + 1) < F.x (i + 1 + 1) ∧ 0 ≤ F.A (i + 1) ∧ F.A (i + 1) + F.B (i + 1) ^ 2 ≤ |F.x (i + 1) ^ 2 - 1|
    have := cell1 (t i) (t (i+1)) dX d cm l (Sl i h) (by rw [S2 _ h,S2 _ h.le]; rfl) (hp i h) O.L n1.2.1 n2.2.1 (O.po i h) (hu i h) fun s k => by
      --> s : ℝ;  k : s ∈ Ioo (S i) (S (i + 1))
      --> ⊢ 0 < m s ∧ X (S i) < X s ∧ X s < X (S (i + 1)) ∧ (X (S (i + 1)) - X s) * (F.A i + F.B i ^ 2) + (X s - X (S i)) * (F.A (i + 1) + F.B (i + 1) ^ 2) ≤ F.h i * (m s ^ 2 + (X s - X (S i)) * (X (S (i + 1)) - X s))
      have o : s ∈ Ioo 0 T := ⟨(S1 i h.le).1.trans_lt k.1,k.2.trans_le (S1 _ h).2⟩
      have p := mo (S1 i h.le) (Ioo_subset_Icc_self o) k.1; have q := mo (Ioo_subset_Icc_self o) (S1 (i+1) h) k.2
      --> p : X (S i) < X s;  q : X s < X (S (i + 1))
      refine ⟨mp s o,p,q,?_⟩
      --> ⊢ (X (S (i + 1)) - X s) * (F.A i + F.B i ^ 2) + (X s - X (S i)) * (F.A (i + 1) + F.B (i + 1) ^ 2) ≤ F.h i * (m s ^ 2 + (X s - X (S i)) * (X (S (i + 1)) - X s))
      have ab (j) (e : j ≤ F.n) : |F.x j^2-1| = σ*(F.x j^2-1) := by
        have := sq_nonneg (m (S j)); rw [m2,S2 j e] at this; rw [←abs_of_nonneg this,abs_mul]; /-> this : 0 ≤ σ * (F.x j ^ 2 - 1)  ⊢ |F.x j ^ 2 - 1| = |σ| * |F.x j ^ 2 - 1| -/ rcases hσ with rfl|rfl <;> simp
      simp only [S2 (i+1) h,S2 _ h.le] at p q ⊢
      --> p : F.x i < X s;  q : X s < F.x (i + 1)
      --> ⊢ (F.x (i + 1) - X s) * (F.A i + F.B i ^ 2) + (X s - F.x i) * (F.A (i + 1) + F.B (i + 1) ^ 2) ≤ F.h i * (m s ^ 2 + (X s - F.x i) * (F.x (i + 1) - X s))
      have a := mul_le_mul_of_nonneg_left n1.2.2 (sub_pos.2 q).le; have b := mul_le_mul_of_nonneg_left n2.2.2 (sub_pos.2 p).le
      --> a : (F.x (i + 1) - X s) * (F.A i + F.B i ^ 2) ≤ (F.x (i + 1) - X s) * |F.x i ^ 2 - 1|
      --> b : (X s - F.x i) * (F.A (i + 1) + F.B (i + 1) ^ 2) ≤ (X s - F.x i) * |F.x (i + 1) ^ 2 - 1|
      have c := mul_pos (hp i h) (mul_pos (sub_pos.2 p) (sub_pos.2 q))
      --> c : 0 < F.h i * ((X s - F.x i) * (F.x (i + 1) - X s))
      rw [ab _ h.le] at a; rw [ab (i+1) h] at b; rw [m2]; unfold Fr.h at c ⊢
      --> a : (F.x (i + 1) - X s) * (F.A i + F.B i ^ 2) ≤ (F.x (i + 1) - X s) * (σ * (F.x i ^ 2 - 1))
      --> b : (X s - F.x i) * (F.A (i + 1) + F.B (i + 1) ^ 2) ≤ (X s - F.x i) * (σ * (F.x (i + 1) ^ 2 - 1))
      --> c : 0 < (F.x (i + 1) - F.x i) * ((X s - F.x i) * (F.x (i + 1) - X s))
      --> ⊢ … ≤ (F.x (i + 1) - F.x i) * (σ * (X s ^ 2 - 1) + (X s - F.x i) * (F.x (i + 1) - X s))
      rcases hσ with rfl|rfl <;> linarith only [a,b,c]
    --> this : 2 * F.A (i + 1) * t (i + 1) * (f (S (i + 1)) - u i) - 2 * F.A i * t i * (f (S i) - u i) - F.h i / 2 * (F.A i * t i ^ 2 + F.A (i + 1) * t (i + 1) ^ 2) + F.L * (∫ (s : ℝ), m s * f s ^ 2 ∂mI (S i) (S (i + 1)) - F.h i * u i ^ 2) ≤ ∫ (s : ℝ), m s * g s ^ 2 ∂mI (S i) (S (i + 1))
    linarith only [this]
  --> s : ℝ;  h : s ∈ Ioo 0 T
  · obtain ⟨i,a,b⟩ := findix S F.n s (S0 ▸ h.1) (Sn ▸ h.2.le)
    --> i : ℕ;  a : i < F.n;  b : s ∈ Ioc (S i) (S (i + 1))
    rw [ie i a s b,←S2 _ a.le,←S2 (i+1) a]
    --> ⊢ X (S i) ≤ X s ∧ X s ≤ X (S (i + 1))
    exact ⟨mo.monotoneOn (S1 _ a.le) (Ioo_subset_Icc_self h) b.1.le,mo.monotoneOn (Ioo_subset_Icc_self h) (S1 _ a) b.2⟩
end
end
section
open MeasureTheory Real Set Filter Topology
open scoped ContDiff
noncomputable section
abbrev mP := mI (-π) π
lemma ppi : -π<π := by linarith [pi_pos]
lemma p_1 : HI mP (fun _ => 1) (2*π) := (ftc ppi.le hasDerivAt_id').cg (fun _ => rfl) (by ring)
lemma p_c : HI mP cos 0 := (ftc ppi.le hasDerivAt_sin).cg (fun _ => rfl) (by simp)
lemma p_s : HI mP sin 0 := ⟨(lbi _ _).i,by rw [←intervalIntegral.integral_of_le ppi.le]; /-> ⊢ ∫ (x : ℝ) in -π..π, sin x = 0 -/ simp⟩
lemma p_cc : HI mP (fun x => cos x^2) π := ⟨(lbi _ _).i,by rw [←intervalIntegral.integral_of_le ppi.le]; /-> ⊢ ∫ (x : ℝ) in -π..π, cos x ^ 2 = π -/ simp⟩
lemma p_ss : HI mP (fun x => sin x^2) π := ⟨(lbi _ _).i,by rw [←intervalIntegral.integral_of_le ppi.le]; /-> ⊢ ∫ (x : ℝ) in -π..π, sin x ^ 2 = π -/ simp⟩
lemma p_sc : HI mP (fun x => sin x*cos x) 0 := ⟨(lbi _ _).i,by rw [←intervalIntegral.integral_of_le ppi.le]; /-> ⊢ ∫ (x : ℝ) in -π..π, sin x * cos x = 0 -/ simp [integral_sin_mul_cos₁]⟩
def tg : Fin 3 → ℝ → ℝ := ![fun _ => √(2*π)⁻¹,fun x => √π⁻¹*cos x,fun x => √π⁻¹*sin x]
lemma tg0 (x) : tg 0 x = √(2*π)⁻¹ := rfl
lemma tg1 (x) : tg 1 x = √π⁻¹*cos x := rfl
lemma tg2 (x) : tg 2 x = √π⁻¹*sin x := rfl
lemma sq0 : (√(2*π)⁻¹)^2 = (2*π)⁻¹ := sq_sqrt (by positivity)
lemma sq1 : (√π⁻¹)^2 = π⁻¹ := sq_sqrt (by positivity)
lemma all3 {P : Fin 3 → Prop} (a : P 0) (b : P 1) (c : P 2) : ∀ m, P m := by intro m; fin_cases m <;> assumption
@[fun_prop] lemma tg_lb (m) : LB (tg m) := by revert m; /-> ⊢ ∀ (m : Fin 3), LB (tg m) -/ exact all3 (.const _) ((LB.const _).mul LB.id.cos) ((LB.const _).mul LB.id.sin)
lemma tg_n : ∀ m, HI mP (fun x => tg m x^2) 1 := all3
  ((p_1.mul (2*π)⁻¹).cg (fun x => by rw [tg0,sq0,mul_one]) (by field_simp))
  ((p_cc.mul π⁻¹).cg (fun x => by rw [tg1,mul_pow,sq1]) (by field_simp))
  ((p_ss.mul π⁻¹).cg (fun x => by rw [tg2,mul_pow,sq1]) (by field_simp))
lemma pyth {f : ℝ → ℝ} (l : LB f) : HI mP (fun x => (f x-∑ m, tg m x*∫ t, tg m t*f t ∂mP)^2) ((∫ x, f x^2 ∂mP)-∑ m, (∫ t, tg m t*f t ∂mP)^2) := by
  let a (m) := ∫ t, tg m t*f t ∂mP
  exact (((((lbi mP fun x => f x^2).add (HI.fsum fun m => ((tg_n m).mul (a m^2)).sub ((lbi mP fun t => tg m t*f t).mul (2*a m)))).add (p_c.mul (2*a 0*a 1*√(2*π)⁻¹*√π⁻¹))).add (p_s.mul (2*a 0*a 2*√(2*π)⁻¹*√π⁻¹))).add (p_sc.mul (2*a 1*a 2*√π⁻¹*√π⁻¹))).cg
    (fun x => by simp only [a,Fin.sum_univ_three,tg0 x,tg1 x,tg2 x]; ring) (by simp only [a,Fin.sum_univ_three]; ring)
lemma wirt {f g : ℝ → ℝ} (d : ∀ s, HasDerivAt f (g s) s) (l : LB g) (e : f π=f (-π)) :
    4*(∫ x, f x^2 ∂mP)-4*(∫ t, tg 0 t*f t ∂mP)^2-3*((∫ t, tg 1 t*f t ∂mP)^2+(∫ t, tg 2 t*f t ∂mP)^2) ≤ ∫ x, g x^2 ∂mP := by
  have lf := lbd d
  --> lf : LB f
  have P (f : ℝ → ℝ) (l : LB f) := hasSum_sq_fourierCoeffOn (f:=fun x => (f x:ℂ)) ppi ((memLp_two_iff_integrable_sq l.m.aestronglyMeasurable).2 (lbi mP _).i).ofReal
  --> P : ∀ (f : ℝ → ℝ), LB f → HasSum (fun i => ‖fourierCoeffOn ppi (fun x => ↑(f x)) i‖ ^ 2) ((π - -π)⁻¹ • ∫ (x : ℝ) in -π..π, ‖↑(f x)‖ ^ 2)
  let c (n) := ‖fourierCoeffOn ppi (fun x => (f x:ℂ)) n‖^2
  have D (n : ℤ) : (n:ℝ)^2*c n ≤ ‖fourierCoeffOn ppi (fun x => (g x:ℂ)) n‖^2 := by
    by_cases h : n=0; /-> h : n = 0 -/ simp [h]
    --> h : ¬n = 0
    unfold c
    --> ⊢ ↑n ^ 2 * ‖fourierCoeffOn ppi (fun x => ↑(f x)) n‖ ^ 2 ≤ ‖fourierCoeffOn ppi (fun x => ↑(g x)) n‖ ^ 2
    rw [fourierCoeffOn_of_hasDerivAt ppi h (fun x _ => (d x).ofReal_comp) ⟨(lbi _ g).i.ofReal,(lbi _ g).i.ofReal⟩]
    --> ⊢ ↑n ^ 2 * ‖1 / (-2 * ↑π * Complex.I * ↑n) * ((fourier (-n)) ↑(-π) * (↑(f π) - ↑(f (-π))) - (↑π - ↑(-π)) * …)‖ ^ 2 ≤ ‖fourierCoeffOn ppi (fun x => ↑(g x)) n‖ ^ 2
    simp [e,←two_mul,mul_pow]; apply le_of_eq; /-> ⊢ ↑n ^ 2 * ((↑n ^ 2)⁻¹ * ((π ^ 2)⁻¹ * (2 ^ 2)⁻¹) * (2 ^ 2 * π ^ 2 * …)) = ‖fourierCoeffOn ppi (fun x => ↑(g x)) n‖ ^ 2 -/ field_simp
  have C (n : ℤ) : c n = ((∫ t, cos (n*t)*f t ∂mP)^2+(∫ t, sin (n*t)*f t ∂mP)^2)/(2*π)^2 := by
    have E (x : ℝ) : fourier (-n) (x : AddCircle (π- -π)) • (f x:ℂ) = ((cos (n*x)*f x:ℝ):ℂ)+((-(sin (n*x)*f x):ℝ):ℂ)*Complex.I := by
      rw [fourier_coe_apply,show 2*π*Complex.I*((-n:ℤ):ℂ)*x/((π- -π:ℝ):ℂ) = (-(n*x))*Complex.I by push_cast; rw [sub_neg_eq_add,←two_mul]; field_simp,Complex.exp_mul_I]; simp; /-> ⊢ (Complex.cos (↑n * ↑x) + -(Complex.sin (↑n * ↑x) * Complex.I)) * ↑(f x) = Complex.cos (↑n * ↑x) * ↑(f x) + -(Complex.sin (↑n * ↑x) * ↑(f x) * Complex.I) -/ ring
    unfold c; rw [fourierCoeffOn_eq_integral,intervalIntegral.integral_of_le ppi.le]; simp only [E]
    --> ⊢ ‖(1 / (π - -π)) • ∫ (x : ℝ) in Ioc (-π) π, ↑(cos (↑n * x) * f x) + ↑(-(sin (↑n * x) * f x)) * Complex.I ∂volume‖ ^ 2 = …
    rw [integral_add (by exact (lbi mP fun x => cos (n*x)*f x).i.ofReal) (by exact (lbi mP fun x => sin (n*x)*f x).i.neg.ofReal.mul_const _),integral_mul_const,integral_complex_ofReal,integral_complex_ofReal,norm_smul,mul_pow,Complex.sq_norm,Complex.normSq_add_mul_I,integral_neg,norm_eq_abs,sq_abs]; /-> ⊢ (1 / (π - -π)) ^ 2 * ((∫ (x : ℝ) in Ioc (-π) π, cos (↑n * x) * f x ∂volume) ^ 2 + (-∫ (a : ℝ) in Ioc (-π) π, sin (↑n * a) * f a ∂volume) ^ 2) = … -/ ring
  have S := sum_le_hasSum {-1,0,1} (fun n h => by
    --> n : ℤ;  h : n ∉ {-1, 0, 1}
    --> ⊢ 0 ≤ ‖fourierCoeffOn ppi (fun x => ↑(g x)) n‖ ^ 2 - 4 * ‖fourierCoeffOn ppi (fun x => ↑(f x)) n‖ ^ 2
    have : (4:ℤ) ≤ n^2 := by simp at h; /-> h : ¬n = -1 ∧ ¬n = 0 ∧ ¬n = 1 -/ rcases (by omega : n ≤ -2 ∨ 2 ≤ n) with k|k <;> nlinarith
    have : (4:ℝ) ≤ n^2 := by exact_mod_cast this
    exact sub_nonneg.2 ((mul_le_mul_of_nonneg_right this (sq_nonneg _)).trans (D n))) ((P g l).sub ((P f lf).mul_left 4))
  --> S : ∑ i ∈ {-1, 0, 1}, (‖fourierCoeffOn ppi (fun x => ↑(g x)) i‖ ^ 2 - 4 * ‖fourierCoeffOn ppi (fun x => ↑(f x)) i‖ ^ 2) ≤ ((π - -π)⁻¹ • ∫ (x : ℝ) in -π..π, ‖↑(g x)‖ ^ 2) - 4 * (π - -π)⁻¹ • ∫ (x : ℝ) in -π..π, ‖↑(f x)‖ ^ 2
  replace S := (Finset.sum_le_sum fun n _ => sub_le_sub_right (D n) (4*c n)).trans S
  --> S : ∑ i ∈ {-1, 0, 1}, (↑i ^ 2 * c i - 4 * c i) ≤ …
  simp only [tg0,tg1,tg2,mul_assoc,integral_const_mul,mul_pow,sq0,sq1]
  --> ⊢ 4 * ∫ (x : ℝ), f x ^ 2 ∂mP - 4 * ((2 * π)⁻¹ * (∫ (a : ℝ), f a ∂mP) ^ 2) - 3 * (π⁻¹ * (∫ (a : ℝ), cos a * f a ∂mP) ^ 2 + π⁻¹ * (∫ (a : ℝ), sin a * f a ∂mP) ^ 2) ≤ ∫ (x : ℝ), g x ^ 2 ∂mP
  simp [-Finset.sum_sub_distrib,C,intervalIntegral.integral_of_le ppi.le,integral_neg,←two_mul] at S
  unfold mP mI at *
  --> C : ∀ (n : ℤ), c n = ((∫ (t : ℝ) in Ioc (-π) π, cos (↑n * t) * f t ∂volume) ^ 2 + (∫ (t : ℝ) in Ioc (-π) π, sin (↑n * t) * f t ∂volume) ^ 2) / (2 * π) ^ 2
  --> ⊢ 4 * ∫ (x : ℝ) in Ioc (-π) π, f x ^ 2 ∂volume - 4 * ((2 * π)⁻¹ * (∫ (a : ℝ) in Ioc (-π) π, f a ∂volume) ^ 2) - 3 * (π⁻¹ * (∫ (a : ℝ) in Ioc (-π) π, cos a * f a ∂volume) ^ 2 + π⁻¹ * (∫ (a : ℝ) in Ioc (-π) π, sin a * f a ∂volume) ^ 2) ≤ ∫ (x : ℝ) in Ioc (-π) π, g x ^ 2 ∂volume
  generalize ∫ t in Ioc (-π) π, cos t*f t = A at *
  --> A : ℝ  ⊢ … - 3 * (π⁻¹ * A ^ 2 + …) ≤ …
  generalize ∫ t in Ioc (-π) π, sin t*f t = B at *
  --> B : ℝ
  --> S : (A ^ 2 + B ^ 2) / (2 * π) ^ 2 - 4 * ((A ^ 2 + B ^ 2) / (2 * π) ^ 2) + (-(4 * ((∫ (t : ℝ) in Ioc (-π) π, f t ∂volume) ^ 2 / (2 * π) ^ 2)) + ((A ^ 2 + B ^ 2) / (2 * π) ^ 2 - 4 * ((A ^ 2 + B ^ 2) / (2 * π) ^ 2))) ≤ π⁻¹ * 2⁻¹ * ∫ (x : ℝ) in Ioc (-π) π, g x ^ 2 ∂volume - 4 * (π⁻¹ * 2⁻¹ * ∫ (x : ℝ) in Ioc (-π) π, f x ^ 2 ∂volume)
  --> ⊢ … - 3 * (π⁻¹ * A ^ 2 + π⁻¹ * B ^ 2) ≤ …
  field_simp at S ⊢; /-> S : (A ^ 2 + B ^ 2) * (1 - 4) + (-(4 * …) + (A ^ 2 + B ^ 2) * (1 - 4)) ≤ 2 * π * (… - 4 * …)  ⊢ 4 * (2 * π * … - (∫ (t : ℝ) in Ioc (-π) π, f t ∂volume) ^ 2) - (A ^ 2 + B ^ 2) * 2 * 3 ≤ 2 * π * … -/ linarith
def kap (t : ℝ) (m : ℕ) : ℝ := if m=0 then t else if m=1 then -(t/(2*(1-t))) else 0
lemma cosi {f : ℝ → ℝ} (l : LB f) {τ : ℝ} (a : 0 ≤ τ) (b : τ<1) : τ*(∫ t, tg 0 t*f t ∂mP)^2-τ/(2*(1-τ))*(∫ t, tg 1 t*f t ∂mP)^2 ≤ ∫ x, (1+cos x)*f x^2 ∂mP := by
  simp only [tg0,tg1,mul_assoc,integral_const_mul,mul_pow,sq0,sq1]
  --> ⊢ τ * ((2 * π)⁻¹ * (∫ (a : ℝ), f a ∂mP) ^ 2) - τ / (2 * (1 - τ)) * (π⁻¹ * (∫ (a : ℝ), cos a * f a ∂mP) ^ 2) ≤ …
  have H := (lbi mP f).add (lbi mP fun x => cos x*f x)
  --> H : HI mP (fun x => f x + cos x * f x) (∫ (x : ℝ), f x ∂mP + ∫ (x : ℝ), cos x * f x ∂mP)
  generalize ∫ x, f x ∂mP = A at *; generalize ∫ x, cos x*f x ∂mP = B at *
  --> A B : ℝ;  H : HI mP (fun x => f x + cos x * f x) (A + B)
  --> ⊢ τ * ((2 * π)⁻¹ * A ^ 2) - τ / (2 * (1 - τ)) * (π⁻¹ * B ^ 2) ≤ ∫ (x : ℝ), (1 + cos x) * f x ^ 2 ∂mP
  let k := τ*A/(2*π)
  refine le_trans ?_ (((H.mul (2*k)).sub ((p_1.add p_c).mul (k^2))).le (lbi _ _) fun x => by linarith [mul_nonneg (sub_nonneg.2 (neg_one_le_cos x)) (sq_nonneg (f x-k))])
  --> ⊢ τ * ((2 * π)⁻¹ * A ^ 2) - τ / (2 * (1 - τ)) * (π⁻¹ * B ^ 2) ≤ 2 * k * (A + B) - k ^ 2 * (2 * π + 0)
  have := sub_pos.2 b
  --> this : 0 < 1 - τ
  refine (le_add_of_nonneg_right (show 0 ≤ τ*((1-τ)*A+B)^2/(2*π*(1-τ)) by positivity)).trans_eq ?_
  --> ⊢ … + τ * ((1 - τ) * A + B) ^ 2 / (2 * π * (1 - τ)) = …
  unfold k; field_simp; /-> ⊢ τ * 2 * π * (A ^ 2 * (1 - τ) - B ^ 2 + (A * (1 - τ) + B) ^ 2) = τ * A * (1 - τ) * (2 ^ 2 * π * (A + B) - τ * A * (2 * π + 0)) -/ ring
lemma sum_blk (n r : ℕ) (f : ℕ → ℝ) : ∑ i ∈ rg (n*r), f i = ∑ i ∈ rg n, ∑ s ∈ rg r, f (i*r+s) := by
  induction n with
  --> ⊢ ∑ i ∈ rg (0 * r), f i = ∑ i ∈ rg 0, ∑ s ∈ rg r, f (i * r + s)
  | zero => simp [rg]
  --> ih : ∑ i ∈ rg (n * r), f i = ∑ i ∈ rg n, ∑ s ∈ rg r, f (i * r + s)
  --> ⊢ ∑ i ∈ rg ((n + 1) * r), f i = ∑ i ∈ rg (n + 1), ∑ s ∈ rg r, f (i * r + s)
  | succ n ih => unfold rg at *; /-> ih : ∑ i ∈ Finset.range (n * r), f i = ∑ i ∈ Finset.range n, ∑ s ∈ Finset.range r, f (i * r + s)  ⊢ ∑ i ∈ Finset.range ((n + 1) * r), f i = ∑ i ∈ Finset.range (n + 1), ∑ s ∈ Finset.range r, f (i * r + s) -/ rw [Nat.succ_mul,Finset.sum_range_add,ih,Finset.sum_range_succ]
lemma blk {s r : ℕ} (h : s ∈ rg r) (i) : (i*r+s)/r=i ∧ (i*r+s)%r=s := by
  have := Finset.mem_range.1 h
  --> this : s < r
  exact (Nat.div_mod_unique (by omega)).2 ⟨by ring,this⟩
abbrev Ce := ℕ → ℕ → ℝ
abbrev P3 := (ℝ × ℝ) × ℝ
structure Cx (F G : Fr) where
  μ : Measure ℝ
  ν : Measure ℝ
  ix : ℝ → ℕ
  iy : ℝ → ℕ
  c1 : CM μ
  c2 : CM ν
  r1 : Re F μ ix
  r2 : Re G ν iy
  i1 : ∀ f : ℝ → ℝ, ∫ s, f s ∂μ = ∫ s in Ioo 0 (arcosh 1000), sinh s*f s
  i2 : ∀ f : ℝ → ℝ, ∫ s, f s ∂ν = ∫ s in Ioo 0 π, sin s*f s
  b1 : ∀ s ∈ Ioo 0 (arcosh 1000), F.x (ix s) ≤ cosh s ∧ cosh s ≤ F.x (ix s+1)
  b2 : ∀ s ∈ Ioo 0 π, G.x (iy s) ≤ -cos s ∧ -cos s ≤ G.x (iy s+1)
  ok : ∀ k<F.K, F.d k ≤ G.L ∧ F.e k 0=0
def Eb (F G : Fr) (a : ℕ) : Ce := fun i j => F.e (a/G.K) i*G.e (a%G.K) j
def Db (F G : Fr) (a : ℕ) : ℝ := max (F.d (a/G.K)+G.d (a%G.K)-G.L) 2
def gram (F G : Fr) (w : Ce) (a b : ℕ) : ℝ := ∑ i ∈ rg F.n, F.h i*∑ j ∈ rg G.n, G.h j*(Eb F G a i j*Eb F G b i j*w i j)
def Sec.ok (n k : ℕ) (D : ℕ → ℝ) (S Y : Ce) : Prop :=
  let GN : Ce := fun a c => S a c*D c-∑ l ∈ rg k, (if l<k then ∑ b ∈ rg n, S a b*Y l b else 0)*Y l c
  Numerics.psd n fun a c => (if a=c then D a else 0)-∑ l ∈ rg k, Y l a*Y l c-(D a*GN a c-∑ l ∈ rg k, Y l a*(if l<k then ∑ b ∈ rg n, Y l b*GN b c else 0))
open Matrix in
lemma Sec.ok.use {n k D S Y} (h : Sec.ok n k D S Y) (c : ℕ → ℝ) : ∃ z : ℕ → ℝ, ∑ a ∈ rg n, D a*c a^2 ≤ (2*∑ a ∈ rg n, z a*c a-∑ a ∈ rg n, ∑ b ∈ rg n, z a*z b*S a b)+∑ l : Fin k, (∑ a ∈ rg n, Y l a*c a)^2 := by
  let y : Matrix (Fin k) (Fin n) ℝ := .of fun l a => Y l a
  let s : Matrix (Fin n) (Fin n) ℝ := .of fun l a => S l a
  let d := diagonal fun a : Fin n => D a
  let v := fun a : Fin n => c a
  let N := d-yᵀ*y
  have e : N*(s*N) = d*(s*d-s*yᵀ*y)-yᵀ*(y*(s*d-s*yᵀ*y)) := by simp only [N,Matrix.sub_mul]; /-> ⊢ d * (s * (d - yᵀ * y)) - yᵀ * y * (s * (d - yᵀ * y)) = … -/ simp only [Matrix.mul_sub,Matrix.mul_assoc]
  have P : 0 ≤ v ⬝ᵥ (N-N*(s*N)) *ᵥ v := by
    refine (h c).trans_eq ?_
    rw [e]; simp only [rg,Finset.sum_range,Fin.is_lt,if_true,dotProduct,mulVec]
    --> ⊢ ∑ i, ∑ i_1, c ↑i * ((if ↑i = ↑i_1 then D ↑i else 0) - ∑ i_2, Y ↑i_2 ↑i * Y ↑i_2 ↑i_1 - (D ↑i * (S ↑i ↑i_1 * D ↑i_1 - ∑ x, (∑ i_2, S ↑i ↑i_2 * Y ↑x ↑i_2) * Y ↑x ↑i_1) - ∑ x, Y ↑x ↑i * ∑ i, Y ↑x ↑i * (S ↑i ↑i_1 * D ↑i_1 - ∑ x, (∑ i_2, S ↑i ↑i_2 * Y ↑x ↑i_2) * Y ↑x ↑i_1))) * c ↑i_1 = ∑ x, v x * ∑ x_1, (N - (d * (s * d - s * yᵀ * y) - yᵀ * (y * (s * d - s * yᵀ * y)))) x x_1 * v x_1
    refine Finset.sum_congr rfl fun a _ => ?_
    --> a : Fin n;  x✝ : a ∈ Finset.univ
    --> ⊢ ∑ i, c ↑a * ((if ↑a = ↑i then D ↑a else 0) - ∑ i_1, Y ↑i_1 ↑a * Y ↑i_1 ↑i - (D ↑a * (S ↑a ↑i * D ↑i - ∑ x, (∑ i, S ↑a ↑i * Y ↑x ↑i) * Y ↑x ↑i) - ∑ x, Y ↑x ↑a * ∑ i_1, Y ↑x ↑i_1 * (S ↑i_1 ↑i * D ↑i - ∑ x, (∑ i, S ↑i_1 ↑i * Y ↑x ↑i) * Y ↑x ↑i))) * c ↑i = v a * ∑ x, … a x * v x
    rw [Finset.mul_sum]; refine Finset.sum_congr rfl fun b _ => ?_
    --> b : Fin n;  x✝ : b ∈ Finset.univ
    --> ⊢ c ↑a * ((if ↑a = ↑b then D ↑a else 0) - ∑ i, Y ↑i ↑a * Y ↑i ↑b - (D ↑a * (S ↑a ↑b * D ↑b - ∑ x, (∑ i, S ↑a ↑i * Y ↑x ↑i) * Y ↑x ↑b) - ∑ x, Y ↑x ↑a * ∑ i, Y ↑x ↑i * (S ↑i ↑b * D ↑b - ∑ x, (∑ i_1, S ↑i ↑i_1 * Y ↑x ↑i_1) * Y ↑x ↑b))) * c ↑b = v a * (… a b * v b)
    rw [mul_assoc]; congr 2
    --> ⊢ (if ↑a = ↑b then D ↑a else 0) - ∑ i, Y ↑i ↑a * Y ↑i ↑b - (D ↑a * (S ↑a ↑b * D ↑b - ∑ x, (∑ i, S ↑a ↑i * Y ↑x ↑i) * Y ↑x ↑b) - ∑ x, Y ↑x ↑a * ∑ i, Y ↑x ↑i * (S ↑i ↑b * D ↑b - ∑ x, (∑ i_1, S ↑i ↑i_1 * Y ↑x ↑i_1) * Y ↑x ↑b)) = (N - (d * (s * d - s * yᵀ * y) - yᵀ * (y * (s * d - s * yᵀ * y)))) a b
    simp [N,d,y,s,Matrix.mul_apply,diagonal_apply,Fin.val_inj]
  have sy : v ᵥ* N = N *ᵥ v := by rw [←mulVec_transpose]; /-> ⊢ Nᵀ *ᵥ v = N *ᵥ v -/ simp [N,d]
  rw [sub_mulVec N,dotProduct_sub,←mulVec_mulVec,←mulVec_mulVec,dotProduct_mulVec v N (s *ᵥ _),sy] at P
  --> P : 0 ≤ v ⬝ᵥ N *ᵥ v - N *ᵥ v ⬝ᵥ s *ᵥ N *ᵥ v
  have Q : v ⬝ᵥ N *ᵥ v = ∑ a : Fin n, D a*c a^2-∑ l : Fin k, (∑ a : Fin n, Y l a*c a)^2 := by
    unfold N; rw [sub_mulVec,dotProduct_sub,←mulVec_mulVec,dotProduct_mulVec v yᵀ,vecMul_transpose]; congr 1
    --> ⊢ v ⬝ᵥ d *ᵥ v = ∑ a, D ↑a * c ↑a ^ 2
    · exact Finset.sum_congr rfl fun a _ => by simp [d,v,mulVec_diagonal]; /-> a : Fin n;  x✝ : a ∈ Finset.univ  ⊢ c ↑a * (D ↑a * c ↑a) = D ↑a * c ↑a ^ 2 -/ ring
    --> ⊢ y *ᵥ v ⬝ᵥ y *ᵥ v = ∑ l, (∑ a, Y ↑l ↑a * c ↑a) ^ 2
    · simp only [sq]; /-> ⊢ y *ᵥ v ⬝ᵥ y *ᵥ v = ∑ x, (∑ a, Y ↑x ↑a * c ↑a) * ∑ a, Y ↑x ↑a * c ↑a -/ rfl
  generalize N *ᵥ v = z at P Q
  --> z : Fin n → ℝ;  P : 0 ≤ v ⬝ᵥ z - z ⬝ᵥ s *ᵥ z
  --> Q : v ⬝ᵥ z = ∑ a, D ↑a * c ↑a ^ 2 - ∑ l, (∑ a, Y ↑l ↑a * c ↑a) ^ 2
  refine ⟨fun a => if h : a<n then z ⟨a,h⟩ else 0,?_⟩
  --> ⊢ ∑ a ∈ rg n, D a * c a ^ 2 ≤ 2 * ∑ a ∈ rg n, (fun a => if h : a < n then z ⟨a, h⟩ else 0) a * c a - ∑ a ∈ rg n, ∑ b ∈ rg n, (fun a => if h : a < n then z ⟨a, h⟩ else 0) a * (fun a => if h : a < n then z ⟨a, h⟩ else 0) b * S a b + …
  simp only [rg,Finset.sum_range,Fin.is_lt,dite_true,Fin.eta]
  --> ⊢ ∑ i, D ↑i * c ↑i ^ 2 ≤ 2 * ∑ x, z x * c ↑x - ∑ x, ∑ x_1, z x * z x_1 * S ↑x ↑x_1 + ∑ x, (∑ i, Y ↑x ↑i * c ↑i) ^ 2
  have a : ∑ a, z a*c a = v ⬝ᵥ z := dotProduct_comm z v
  have b : ∑ a, ∑ b, z a*z b*S a b = z ⬝ᵥ s *ᵥ z := by simp only [dotProduct,mulVec,Finset.mul_sum,s,of_apply]; congr! 2; /-> x✝¹ : Fin n;  a✝¹ : x✝¹ ∈ Finset.univ;  x✝ : Fin n;  a✝ : x✝ ∈ Finset.univ  ⊢ z x✝¹ * z x✝ * S ↑x✝¹ ↑x✝ = z x✝¹ * (S ↑x✝¹ ↑x✝ * z x✝) -/ ring
  linarith
namespace Cx
variable {F G : Fr} (C : Cx F G)
instance : CM C.μ := C.c1
instance : CM C.ν := C.c2
abbrev m2 := C.μ.prod C.ν
abbrev m3 := C.m2.prod mP
def st (c : Ce) (p : ℝ × ℝ) : ℝ := c (C.ix p.1) (C.iy p.2)
@[fun_prop] lemma st_lb (c) : LB (C.st c) := lbst (C.r1.m.prodMap C.r2.m) (rg F.n ×ˢ rg G.n) (fun p => by simp [rg,C.r1.lt,C.r2.lt]) fun p => c p.1 p.2
lemma st_int (c) : ∫ p, C.st c p ∂C.m2 = ∑ i ∈ rg F.n, F.h i*∑ j ∈ rg G.n, G.h j*c i j := by
  rw [←(lp1 _ _ _ (C.st_lb c)).e,←C.r1.int]; /-> ⊢ ∫ (x : ℝ), ∫ (y : ℝ), C.st c (x, y) ∂C.ν ∂C.μ = ∫ (s : ℝ), ∑ j ∈ rg G.n, G.h j * c (C.ix s) j ∂C.μ -/ simp only [st,C.r2.int]
def ip (c : Ce) (f : ℝ × ℝ → ℝ) := ∫ p, C.st c p*f p ∂C.m2
def DQ (f : ℝ × ℝ → ℝ) := ∑ a ∈ rg (F.K*G.K), Db F G a*C.ip (Eb F G a) f^2
lemma kin2 {w u v : ℝ × ℝ → ℝ} (lw : LB w) (lu : LB u) (lv : LB v) (du : ∀ s t, HasDerivAt (fun s => w (s,t)) (u (s,t)) s) (dv : ∀ s t, HasDerivAt (fun t => w (s,t)) (v (s,t)) t) :
    F.L*(∫ p, w p^2 ∂C.m2)-C.DQ w ≤ (∫ p, u p^2 ∂C.m2)+∫ p, v p^2 ∂C.m2 := by
  obtain ⟨e,le,he⟩ : ∃ e : ℕ → ℝ → ℝ, (∀ k, LB (e k)) ∧ ∀ k s, F.e k (C.ix s) = e k s := ⟨_,fun k => lbst C.r1.m (rg F.n) (fun s => Finset.mem_range.2 (C.r1.lt s)) (F.e k),fun _ _ => rfl⟩
  have A := (((lp2 C.μ C.ν fun p => w p^2).mul F.L).sub (HI.sum (rg F.K) fun k _ => (lbi C.ν fun t => (∫ s, e k s*w (s,t) ∂C.μ)^2).mul (F.d k))).le (lp2 C.μ C.ν fun p => u p^2) fun t => by
    --> t : ℝ
    --> ⊢ F.L * ∫ (x : ℝ), w (x, t) ^ 2 ∂C.μ - ∑ i ∈ rg F.K, F.d i * (∫ (s : ℝ), e i s * w (s, t) ∂C.μ) ^ 2 ≤ ∫ (x : ℝ), u (x, t) ^ 2 ∂C.μ
    simpa only [he] using C.r1.ki _ _ (du · t) (by fun_prop)
  --> A : F.L * ∫ (p : ℝ × ℝ), w p ^ 2 ∂C.μ.prod C.ν - ∑ i ∈ rg F.K, F.d i * ∫ (x : ℝ), (∫ (s : ℝ), e i s * w (s, x) ∂C.μ) ^ 2 ∂C.ν ≤ ∫ (p : ℝ × ℝ), u p ^ 2 ∂C.μ.prod C.ν
  have B := (HI.sum (rg F.K) fun k _ => lbi C.ν fun t => (∫ s, e k s*v (s,t) ∂C.μ)^2).le (lp2 C.μ C.ν fun p => v p^2) fun t => by
    --> t : ℝ  ⊢ ∑ i ∈ rg F.K, (∫ (s : ℝ), e i s * v (s, t) ∂C.μ) ^ 2 ≤ ∫ (x : ℝ), v (x, t) ^ 2 ∂C.μ
    simpa only [he] using C.r1.be (fun s => v (s,t)) (by fun_prop)
  --> B : ∑ i ∈ rg F.K, ∫ (x : ℝ), (∫ (s : ℝ), e i s * v (s, x) ∂C.μ) ^ 2 ∂C.ν ≤ ∫ (p : ℝ × ℝ), v p ^ 2 ∂C.μ.prod C.ν
  suffices ∑ k ∈ rg F.K, F.d k*∫ t, (∫ s, e k s*w (s,t) ∂C.μ)^2 ∂C.ν ≤ C.DQ w+∑ k ∈ rg F.K, ∫ t, (∫ s, e k s*v (s,t) ∂C.μ)^2 ∂C.ν by linarith
  rw [DQ,sum_blk,←Finset.sum_add_distrib]; refine Finset.sum_le_sum fun k hk => ?_
  --> k : ℕ;  hk : k ∈ rg F.K
  --> ⊢ … ≤ ∑ s ∈ rg G.K, Db F G (k * G.K + s) * C.ip (Eb F G (k * G.K + s)) w ^ 2 + …
  have a := C.r2.ki (fun t => ∫ s, e k s*w (s,t) ∂C.μ) (fun t => ∫ s, e k s*v (s,t) ∂C.μ) (fun t => by
    --> t : ℝ  ⊢ HasDerivAt (fun t => ∫ (s : ℝ), e k s * w (s, t) ∂C.μ) (∫ (s : ℝ), e k s * v (s, t) ∂C.μ) t
    obtain ⟨R,r⟩ := C.c1.b
    --> R : ℝ;  r : ∀ᵐ (x : ℝ) ∂C.μ, ‖x‖ ≤ R
    obtain ⟨M,m⟩ := (by fun_prop : LB fun p : ℝ × ℝ => e k p.1*v p).b (max R (‖t‖+1))
    --> M : ℝ;  m : ∀ (x : ℝ × ℝ), ‖x‖ ≤ max R (‖t‖ + 1) → ‖e k x.1 * v x‖ ≤ M
    exact (hasDerivAt_integral_of_dominated_loc_of_deriv_le (F':=fun t s => e k s*v (s,t)) (Metric.closedBall_mem_nhds t one_pos) (.of_forall fun t => (lbi C.μ fun s => e k s*w (s,t)).i.1) (lbi C.μ fun s => e k s*w (s,t)).i (lbi C.μ fun s => e k s*v (s,t)).i.1
      (r.mono fun s h x hx => m (s,x) (max_le_max h (norm_le_of_mem_closedBall hx))) (integrable_const M) (.of_forall fun s x _ => (dv s x).const_mul _)).2) (by fun_prop)
  --> a : G.L * ∫ (s : ℝ), (∫ (s_1 : ℝ), e k s_1 * w (s_1, s) ∂C.μ) ^ 2 ∂C.ν - ∑ k_1 ∈ rg G.K, G.d k_1 * (∫ (s : ℝ), G.e k_1 (C.iy s) * ∫ (s_1 : ℝ), e k s_1 * w (s_1, s) ∂C.μ ∂C.ν) ^ 2 ≤ ∫ (s : ℝ), (∫ (s_1 : ℝ), e k s_1 * v (s_1, s) ∂C.μ) ^ 2 ∂C.ν
  have b := mul_le_mul_of_nonneg_left (C.r2.be (fun t => ∫ s, e k s*w (s,t) ∂C.μ) (by fun_prop)) (sub_nonneg.2 (C.ok k (Finset.mem_range.1 hk)).1)
  --> b : (G.L - F.d k) * ∑ k_1 ∈ rg G.K, (∫ (s : ℝ), G.e k_1 (C.iy s) * ∫ (s_1 : ℝ), e k s_1 * w (s_1, s) ∂C.μ ∂C.ν) ^ 2 ≤ (G.L - F.d k) * ∫ (s : ℝ), (∫ (s_1 : ℝ), e k s_1 * w (s_1, s) ∂C.μ) ^ 2 ∂C.ν
  have c : ∑ l ∈ rg G.K, (G.d l+(F.d k-G.L))*(∫ t, G.e l (C.iy t)*∫ s, e k s*w (s,t) ∂C.μ ∂C.ν)^2 ≤ ∑ l ∈ rg G.K, Db F G (k*G.K+l)*C.ip (Eb F G (k*G.K+l)) w^2 := by
    refine Finset.sum_le_sum fun l hl => ?_
    --> l : ℕ;  hl : l ∈ rg G.K
    --> ⊢ (G.d l + (F.d k - G.L)) * (∫ (t : ℝ), G.e l (C.iy t) * ∫ (s : ℝ), e k s * w (s, t) ∂C.μ ∂C.ν) ^ 2 ≤ Db F G (k * G.K + l) * C.ip (Eb F G (k * G.K + l)) w ^ 2
    rw [ip,←(lp2 C.μ C.ν fun p => C.st (Eb F G (k*G.K+l)) p*w p).e]
    --> ⊢ … ≤ Db F G (k * G.K + l) * (∫ (x : ℝ), ∫ (x_1 : ℝ), C.st (Eb F G (k * G.K + l)) (x_1, x) * w (x_1, x) ∂C.μ ∂C.ν) ^ 2
    simp only [st,Eb,Db,blk hl k,he,mul_comm (e k _) (G.e _ _),mul_assoc,integral_const_mul]
    --> ⊢ … ≤ max (F.d k + G.d l - G.L) 2 * (∫ (x : ℝ), G.e l (C.iy x) * ∫ (a : ℝ), e k a * w (a, x) ∂C.μ ∂C.ν) ^ 2
    exact mul_le_mul_of_nonneg_right (le_max_of_le_left (by linarith)) (sq_nonneg _)
  simp only [add_mul,Finset.sum_add_distrib,←Finset.mul_sum] at c
  --> c : ∑ x ∈ rg G.K, G.d x * (∫ (t : ℝ), G.e x (C.iy t) * ∫ (s : ℝ), e k s * w (s, t) ∂C.μ ∂C.ν) ^ 2 + (F.d k - G.L) * ∑ i ∈ rg G.K, (∫ (t : ℝ), G.e i (C.iy t) * ∫ (s : ℝ), e k s * w (s, t) ∂C.μ ∂C.ν) ^ 2 ≤ …
  linarith only [a,b,c]
def Se (hw : Ce) (m : ℕ) (A : Ce) (tr : ℝ) : Prop := ∃ (ι : Type) (_ : Fintype ι) (χ : ι → Ce), (m=2 → IsEmpty ι) ∧ (∀ k j, χ k 0 j=0) ∧ ∑ k, ∫ p, C.st (χ k) p^2*C.st hw p ∂C.m2 ≤ tr ∧
  ∀ f, LB f → C.DQ f ≤ (∫ p, C.st A p*f p^2 ∂C.m2)+∑ k, C.ip (χ k) f^2
lemma se_of (hw A Y : Ce) (m k) (hm : m=2 → k=0) (p : ∀ i<F.n, ∀ j<G.n, 0<A i j) (h : Sec.ok (F.K*G.K) k (Db F G) (gram F G fun i j => 1/A i j) Y) :
    C.Se hw m A (∑ l ∈ rg k, ∑ a ∈ rg (F.K*G.K), ∑ c ∈ rg (F.K*G.K), Y l a*gram F G hw a c*Y l c) := by
  have g (w a b) : HI C.m2 (fun p => C.st (Eb F G a) p*C.st (Eb F G b) p*C.st w p) (gram F G w a b) := ⟨(lbi _ _).i,C.st_int fun i j => Eb F G a i j*Eb F G b i j*w i j⟩
  refine ⟨Fin k,inferInstance,fun l i j => ∑ a ∈ rg (F.K*G.K), Y l a*Eb F G a i j,fun e => by rw [hm e]; infer_instance,fun l j => Finset.sum_eq_zero fun a h => ?_,le_of_eq ?_,fun f l => ?_⟩
  --> l : Fin k;  j a : ℕ;  h : a ∈ rg (F.K * G.K)  ⊢ Y (↑l) a * Eb F G a 0 j = 0
  · simp [Eb,(C.ok (a/G.K) (Nat.div_lt_of_lt_mul (by rw [mul_comm]; exact Finset.mem_range.1 h))).2]
  --> ⊢ ∑ k_1, ∫ (p : ℝ × ℝ), C.st ((fun l i j => ∑ a ∈ rg (F.K * G.K), Y (↑l) a * Eb F G a i j) k_1) p ^ 2 * C.st hw p ∂C.m2 = ∑ l ∈ rg k, …
  · rw [Finset.sum_range]; refine Finset.sum_congr rfl fun l _ => ?_
    --> l : Fin k;  x✝ : l ∈ Finset.univ
    --> ⊢ ∫ (p : ℝ × ℝ), C.st (… l) p ^ 2 * C.st hw p ∂C.m2 = ∑ a ∈ rg (F.K * G.K), ∑ c ∈ rg (F.K * G.K), Y (↑l) a * gram F G hw a c * Y (↑l) c
    refine ((HI.sum (rg (F.K*G.K)) fun a _ => HI.sum (rg (F.K*G.K)) fun b _ => (g hw a b).mul (Y l a*Y l b)).cg (fun p => ?_) (by congr! 2; ring)).e
    --> p : ℝ × ℝ
    --> ⊢ ∑ i ∈ rg (F.K * G.K), ∑ i_1 ∈ rg (F.K * G.K), Y (↑l) i * Y (↑l) i_1 * (C.st (Eb F G i) p * C.st (Eb F G i_1) p * C.st hw p) = …
    simp only [st]; rw [sq,Finset.sum_mul_sum]; simp only [Finset.sum_mul]; congr! 2; /-> a✝¹ : x✝¹ ∈ rg (F.K * G.K);  a✝ : x✝ ∈ rg (F.K * G.K)  ⊢ Y (↑l) x✝¹ * Y (↑l) x✝ * (Eb F G x✝¹ (C.ix p.1) (C.iy p.2) * Eb F G x✝ (C.ix p.1) (C.iy p.2) * hw (C.ix p.1) (C.iy p.2)) = Y (↑l) x✝¹ * Eb F G x✝¹ (C.ix p.1) (C.iy p.2) * (Y (↑l) x✝ * Eb F G x✝ (C.ix p.1) (C.iy p.2)) * hw (C.ix p.1) (C.iy p.2) -/ ring
  --> f : ℝ × ℝ → ℝ;  l : LB f
  --> ⊢ C.DQ f ≤ ∫ (p : ℝ × ℝ), C.st A p * f p ^ 2 ∂C.m2 + ∑ k_1, C.ip ((fun l i j => ∑ a ∈ rg (F.K * G.K), Y (↑l) a * Eb F G a i j) k_1) f ^ 2
  · obtain ⟨z,a⟩ := h.use fun a => C.ip (Eb F G a) f
    --> z : ℕ → ℝ
    --> a : ∑ a ∈ rg (F.K * G.K), Db F G a * C.ip (Eb F G a) f ^ 2 ≤ 2 * ∑ a ∈ rg (F.K * G.K), z a * C.ip (Eb F G a) f - ∑ a ∈ rg (F.K * G.K), ∑ b ∈ rg (F.K * G.K), z a * z b * gram F G (fun i j => 1 / A i j) a b + ∑ l, (∑ a ∈ rg (F.K * G.K), Y (↑l) a * C.ip (Eb F G a) f) ^ 2
    have b := dual C.m2 (F.K*G.K) _ z (fun a => C.st_lb (Eb F G a)) l (C.st_lb A) (C.st_lb fun i j => 1/A i j) fun x => ⟨p _ (C.r1.lt _) _ (C.r2.lt _),rfl⟩
    --> b : 2 * ∑ k ∈ rg (F.K * G.K), z k * ∫ (x : ℝ × ℝ), C.st (Eb F G k) x * f x ∂C.m2 - ∑ k ∈ rg (F.K * G.K), ∑ l ∈ rg (F.K * G.K), z k * z l * ∫ (x : ℝ × ℝ), C.st (Eb F G k) x * C.st (Eb F G l) x * C.st (fun i j => 1 / A i j) x ∂C.m2 ≤ ∫ (x : ℝ × ℝ), C.st A x * f x ^ 2 ∂C.m2
    simp only [fun w a b => (g w a b).e] at b
    --> b : … - ∑ x ∈ rg (F.K * G.K), ∑ x_1 ∈ rg (F.K * G.K), z x * z x_1 * gram F G (fun i j => 1 / A i j) x x_1 ≤ …
    refine a.trans (add_le_add b (Finset.sum_le_sum fun k _ => le_of_eq ?_)); congr 1
    --> hm : m = 2 → k✝ = 0;  h : Sec.ok (F.K * G.K) k✝ (Db F G) (gram F G fun i j => 1 / A i j) Y
    --> k : Fin k✝;  x✝ : k ∈ Finset.univ
    --> ⊢ ∑ a ∈ rg (F.K * G.K), Y (↑k) a * C.ip (Eb F G a) f = C.ip (… k) f
    exact ((HI.sum (rg (F.K*G.K)) fun a _ => (lbi C.m2 fun p => C.st (Eb F G a) p*f p).mul (Y k a)).cg (fun p => by simp only [st,Finset.sum_mul,mul_assoc]) rfl).e.symm
variable {C}
lemma Se.mix {hw m A B D s t r} (h : C.Se hw m A s) (k : C.Se hw m B t) {a : ℝ} (a0 : 0 ≤ a) (a1 : 0 ≤ 1-a) (e : ∀ i<F.n, ∀ j<G.n, a*A i j+(1-a)*B i j ≤ D i j) (er : a*s+(1-a)*t ≤ r) : C.Se hw m D r := by
  obtain ⟨ι,_,χ,h1,h2,h3,h4⟩ := h; obtain ⟨κ,_,ξ,k1,k2,k3,k4⟩ := k
  --> ι : Type;  w✝¹ : Fintype ι;  χ : ι → Ce;  h1 : m = 2 → IsEmpty ι;  h2 : ∀ (k : ι) (j : ℕ), χ k 0 j = 0
  --> h3 : ∑ k, ∫ (p : ℝ × ℝ), C.st (χ k) p ^ 2 * C.st hw p ∂C.m2 ≤ s
  --> h4 : ∀ (f : ℝ × ℝ → ℝ), LB f → C.DQ f ≤ ∫ (p : ℝ × ℝ), C.st A p * f p ^ 2 ∂C.m2 + ∑ k, C.ip (χ k) f ^ 2
  --> κ : Type;  w✝ : Fintype κ;  ξ : κ → Ce;  k1 : m = 2 → IsEmpty κ;  k2 : ∀ (k : κ) (j : ℕ), ξ k 0 j = 0
  --> k3 : ∑ k, ∫ (p : ℝ × ℝ), C.st (ξ k) p ^ 2 * C.st hw p ∂C.m2 ≤ t
  --> k4 : ∀ (f : ℝ × ℝ → ℝ), LB f → C.DQ f ≤ ∫ (p : ℝ × ℝ), C.st B p * f p ^ 2 ∂C.m2 + ∑ k, C.ip (ξ k) f ^ 2
  refine ⟨ι ⊕ κ,inferInstance,Sum.elim (fun k i j => √a*χ k i j) (fun k i j => √(1-a)*ξ k i j),fun e => by have := h1 e; have := k1 e; infer_instance,by simp [h2,k2],?_,fun f l => ?_⟩
  --> ⊢ ∑ k, ∫ (p : ℝ × ℝ), C.st (Sum.elim (fun k i j => √a * χ k i j) (fun k i j => √(1 - a) * ξ k i j) k) p ^ 2 * C.st hw p ∂C.m2 ≤ r
  · simp only [Fintype.sum_sum_type,Sum.elim_inl,Sum.elim_inr,st,mul_pow,mul_assoc,integral_const_mul,sq_sqrt a0,sq_sqrt a1,←Finset.mul_sum]
    --> ⊢ a * ∑ i, ∫ (a : ℝ × ℝ), χ i (C.ix a.1) (C.iy a.2) ^ 2 * hw (C.ix a.1) (C.iy a.2) ∂C.m2 + (1 - a) * ∑ i, ∫ (a : ℝ × ℝ), ξ i (C.ix a.1) (C.iy a.2) ^ 2 * hw (C.ix a.1) (C.iy a.2) ∂C.m2 ≤ r
    exact (add_le_add (mul_le_mul_of_nonneg_left h3 a0) (mul_le_mul_of_nonneg_left k3 a1)).trans er
  --> f : ℝ × ℝ → ℝ;  l : LB f
  --> ⊢ C.DQ f ≤ ∫ (p : ℝ × ℝ), C.st D p * f p ^ 2 ∂C.m2 + ∑ k, C.ip (Sum.elim (fun k i j => √a * χ k i j) (fun k i j => √(1 - a) * ξ k i j) k) f ^ 2
  · have p := (((lbi C.m2 fun p => C.st A p*f p^2).mul a).add ((lbi C.m2 fun p => C.st B p*f p^2).mul (1-a))).le (lbi C.m2 fun p => C.st D p*f p^2) fun p => by
      --> p : ℝ × ℝ  ⊢ a * (C.st A p * f p ^ 2) + (1 - a) * (C.st B p * f p ^ 2) ≤ C.st D p * f p ^ 2
      unfold st; /-> ⊢ a * (A (C.ix p.1) (C.iy p.2) * f p ^ 2) + (1 - a) * (B (C.ix p.1) (C.iy p.2) * f p ^ 2) ≤ D (C.ix p.1) (C.iy p.2) * f p ^ 2 -/ linarith only [mul_le_mul_of_nonneg_right (e _ (C.r1.lt p.1) _ (C.r2.lt p.2)) (sq_nonneg (f p))]
    --> p : a * ∫ (x : ℝ × ℝ), C.st A x * f x ^ 2 ∂C.m2 + (1 - a) * ∫ (x : ℝ × ℝ), C.st B x * f x ^ 2 ∂C.m2 ≤ ∫ (x : ℝ × ℝ), C.st D x * f x ^ 2 ∂C.m2
    have q := add_le_add (mul_le_mul_of_nonneg_left (h4 f l) a0) (mul_le_mul_of_nonneg_left (k4 f l) a1)
    --> q : a * C.DQ f + (1 - a) * C.DQ f ≤ a * (∫ (p : ℝ × ℝ), C.st A p * f p ^ 2 ∂C.m2 + ∑ k, C.ip (χ k) f ^ 2) + (1 - a) * (∫ (p : ℝ × ℝ), C.st B p * f p ^ 2 ∂C.m2 + ∑ k, C.ip (ξ k) f ^ 2)
    simp only [ip,Fintype.sum_sum_type,Sum.elim_inl,Sum.elim_inr,st,mul_pow,mul_assoc,integral_const_mul,sq_sqrt a0,sq_sqrt a1,←Finset.mul_sum] at p q ⊢
    --> p : a * ∫ (x : ℝ × ℝ), A (C.ix x.1) (C.iy x.2) * f x ^ 2 ∂C.m2 + (1 - a) * ∫ (x : ℝ × ℝ), B (C.ix x.1) (C.iy x.2) * f x ^ 2 ∂C.m2 ≤ ∫ (x : ℝ × ℝ), D (C.ix x.1) (C.iy x.2) * f x ^ 2 ∂C.m2
    --> q : a * C.DQ f + (1 - a) * C.DQ f ≤ a * (∫ (p : ℝ × ℝ), A (C.ix p.1) (C.iy p.2) * f p ^ 2 ∂C.m2 + ∑ k, (∫ (p : ℝ × ℝ), χ k (C.ix p.1) (C.iy p.2) * f p ∂C.m2) ^ 2) + (1 - a) * (∫ (p : ℝ × ℝ), B (C.ix p.1) (C.iy p.2) * f p ^ 2 ∂C.m2 + ∑ k, (∫ (p : ℝ × ℝ), ξ k (C.ix p.1) (C.iy p.2) * f p ∂C.m2) ^ 2)
    --> ⊢ C.DQ f ≤ ∫ (p : ℝ × ℝ), D (C.ix p.1) (C.iy p.2) * f p ^ 2 ∂C.m2 + (a * ∑ i, (∫ (a : ℝ × ℝ), χ i (C.ix a.1) (C.iy a.2) * f a ∂C.m2) ^ 2 + (1 - a) * ∑ i, (∫ (a : ℝ × ℝ), ξ i (C.ix a.1) (C.iy a.2) * f a ∂C.m2) ^ 2)
    linarith only [p,q]
lemma split {w : P3 → ℝ} (l : LB w) : HI mP (fun x => C.DQ fun p => w (p,x)) ((∫ x, C.DQ (fun p => w (p,x)-∑ m, tg m x*∫ t, tg m t*w (p,t) ∂mP) ∂mP)+∑ m, C.DQ fun p => ∫ t, tg m t*w (p,t) ∂mP) := by
  have K (c : Ce) : HI mP (fun x => C.ip c (fun p => w (p,x)-∑ m, tg m x*∫ t, tg m t*w (p,t) ∂mP)^2) ((∫ x, C.ip c (fun p => w (p,x))^2 ∂mP)-∑ m, C.ip c (fun p => ∫ t, tg m t*w (p,t) ∂mP)^2) := by
    have e (m) : ∫ t, tg m t*C.ip c (fun p => w (p,t)) ∂mP = C.ip c fun p => ∫ t, tg m t*w (p,t) ∂mP := by
      simp only [ip,←integral_const_mul,mul_left_comm (tg m _)]; /-> ⊢ ∫ (t : ℝ), ∫ (a : ℝ × ℝ), C.st c a * (tg m t * w (a, t)) ∂C.m2 ∂mP = ∫ (p : ℝ × ℝ), ∫ (a : ℝ), C.st c p * (tg m a * w (p, a)) ∂mP ∂C.m2 -/ exact (lsw mP C.m2 fun t p => C.st c p*(tg m t*w (p,t))).e
    have := pyth (f:=fun x => C.ip c fun p => w (p,x)) (by unfold ip; /-> ⊢ LB fun x => ∫ (p : ℝ × ℝ), C.st c p * (fun p => w (p, x)) p ∂C.m2 -/ fun_prop)
    --> this : HI mP (fun x => ((C.ip c fun p => w (p, x)) - ∑ m, tg m x * ∫ (t : ℝ), tg m t * C.ip c fun p => w (p, t) ∂mP) ^ 2) (∫ (x : ℝ), (C.ip c fun p => w (p, x)) ^ 2 ∂mP - ∑ m, (∫ (t : ℝ), tg m t * C.ip c fun p => w (p, t) ∂mP) ^ 2)
    simp only [e] at this
    --> this : HI mP (fun x => ((C.ip c fun p => w (p, x)) - ∑ x_1, tg x_1 x * C.ip c fun p => ∫ (t : ℝ), tg x_1 t * w (p, t) ∂mP) ^ 2) (… - ∑ x, (C.ip c fun p => ∫ (t : ℝ), tg x t * w (p, t) ∂mP) ^ 2)
    refine this.cg (fun x => ?_) rfl; congr 1
    --> x : ℝ
    --> ⊢ ((C.ip c fun p => w (p, x)) - ∑ x_1, tg x_1 x * C.ip c fun p => ∫ (t : ℝ), tg x_1 t * w (p, t) ∂mP) = C.ip c …
    exact (((lbi C.m2 fun p => C.st c p*w (p,x)).sub (HI.fsum fun m => (lbi C.m2 fun p => C.st c p*∫ t, tg m t*w (p,t) ∂mP).mul (tg m x))).cg (fun p => by simp only [Fin.sum_univ_three]; ring) rfl).e.symm
  unfold DQ
  --> ⊢ HI mP (fun x => ∑ a ∈ rg (F.K * G.K), Db F G a * (C.ip (Eb F G a) fun p => w (p, x)) ^ 2) (∫ (x : ℝ), ∑ a ∈ rg (F.K * G.K), Db F G a * (C.ip (Eb F G a) …) ^ 2 ∂mP + ∑ m, ∑ a ∈ rg (F.K * G.K), Db F G a * (C.ip (Eb F G a) …) ^ 2)
  rw [(HI.sum _ fun a _ => (K (Eb F G a)).mul (Db F G a)).e,Finset.sum_comm,←Finset.sum_add_distrib]
  --> ⊢ HI mP … (∑ x ∈ rg (F.K * G.K), (Db F G x * (∫ (x_1 : ℝ), (C.ip (Eb F G x) fun p => w (p, x_1)) ^ 2 ∂mP - ∑ m, (C.ip (Eb F G x) …) ^ 2) + ∑ x_1, Db F G x * (C.ip (Eb F G x) fun p => ∫ (t : ℝ), tg x_1 t * w (p, t) ∂mP) ^ 2))
  refine HI.sum _ fun a _ => ?_
  --> a : ℕ;  x✝ : a ∈ rg (F.K * G.K)
  --> ⊢ HI mP (fun x => …) (Db F G a * (∫ (x : ℝ), (C.ip (Eb F G a) fun p => w (p, x)) ^ 2 ∂mP - ∑ m, (C.ip (Eb F G a) …) ^ 2) + ∑ x, Db F G a * (C.ip (Eb F G a) fun p => ∫ (t : ℝ), tg x t * w (p, t) ∂mP) ^ 2)
  rw [←Finset.mul_sum,←mul_add,sub_add_cancel]; /-> ⊢ HI mP … (Db F G a * …) -/ exact (lbi _ _ (by unfold ip; fun_prop)).mul _
lemma three {hw Cc V δ τ : Ce} {tr : ℕ → ℝ} (h : ∀ m<3, C.Se hw m (fun i j => F.L+(m:ℝ)^2*Cc i j+(V i j+δ i j*kap (τ i j) m)) (tr m)) (pos : ∀ i<F.n, ∀ j<G.n, 0 ≤ Cc i j ∧ 0 ≤ δ i j ∧ 0 ≤ τ i j ∧ τ i j<1) :
    ∃ (ι : Type) (_ : Fintype ι) (χ : ι → P3 → ℝ), (∀ k, LB (χ k)) ∧ (∀ k p, C.ix p.1.1=0 → χ k p=0) ∧ ∑ k, ∫ p, χ k p^2*C.st hw p.1 ∂C.m3 ≤ tr 0+2*tr 1 ∧
    ∀ w u v z : P3 → ℝ, LB w → LB u → LB v → LB z → (∀ x s t, HasDerivAt (fun s => w ((s,t),x)) (u ((s,t),x)) s) → (∀ x s t, HasDerivAt (fun t => w ((s,t),x)) (v ((s,t),x)) t) → (∀ p x, HasDerivAt (fun x => w (p,x)) (z (p,x)) x) → (∀ p, w (p,π)=w (p,-π)) →
    0 ≤ (∫ p, u p^2+v p^2+(C.st Cc p.1*z p^2+(C.st V p.1+C.st δ p.1*(1+cos p.2))*w p^2) ∂C.m3)+∑ k, (∫ p, χ k p*w p ∂C.m3)^2 := by
  let o : Fin 3 → ℕ := ![0,1,1]
  choose ι I χ _ h2 h3 h4 using fun m => h (o m) (by revert m; /-> ⊢ ∀ (m : Fin 3), o m < 3 -/ decide)
  --> ι : Fin 3 → Type;  I : (m : Fin 3) → Fintype (ι m);  χ : (m : Fin 3) → ι m → Ce
  --> h✝ : ∀ (m : Fin 3), o m = 2 → IsEmpty (ι m);  h2 : ∀ (m : Fin 3) (k : ι m) (j : ℕ), χ m k 0 j = 0
  --> h3 : ∀ (m : Fin 3), ∑ k, ∫ (p : ℝ × ℝ), C.st (χ m k) p ^ 2 * C.st hw p ∂C.m2 ≤ tr (o m)
  --> h4 : ∀ (m : Fin 3) (f : ℝ × ℝ → ℝ), LB f → C.DQ f ≤ ∫ (p : ℝ × ℝ), C.st (fun i j => F.L + ↑(o m) ^ 2 * Cc i j + (V i j + δ i j * kap (τ i j) (o m))) p * f p ^ 2 ∂C.m2 + ∑ k, C.ip (χ m k) f ^ 2
  obtain ⟨κ,_,ξ,k1,-,-,k4⟩ := h 2 (by simp)
  --> κ : Type;  w✝ : Fintype κ;  ξ : κ → Ce;  k1 : 2 = 2 → IsEmpty κ
  --> k4 : ∀ (f : ℝ × ℝ → ℝ), LB f → C.DQ f ≤ ∫ (p : ℝ × ℝ), C.st (fun i j => F.L + ↑2 ^ 2 * Cc i j + (V i j + δ i j * kap (τ i j) 2)) p * f p ^ 2 ∂C.m2 + ∑ k, C.ip (ξ k) f ^ 2
  have := k1 rfl
  --> this : IsEmpty κ
  refine ⟨Σ m, ι m,inferInstance,fun k p => C.st (χ k.1 k.2) p.1*tg k.1 p.2,fun k => by fun_prop,fun k p e => by simp [st,e,h2],?_,fun w u v z lw lu lv lz du dv dz per => ?_⟩
  --> ⊢ ∑ k, ∫ (p : (ℝ × ℝ) × ℝ), (fun k p => C.st (χ k.fst k.snd) p.1 * tg k.fst p.2) k p ^ 2 * C.st hw p.1 ∂C.m3 ≤ tr 0 + 2 * tr 1
  · rw [Fintype.sum_sigma]
    --> ⊢ ∑ x, ∑ y, ∫ (p : (ℝ × ℝ) × ℝ), … ⟨x, y⟩ p ^ 2 * C.st hw p.1 ∂C.m3 ≤ tr 0 + 2 * tr 1
    refine (Finset.sum_le_sum fun m _ => le_trans (Finset.sum_le_sum fun k _ => le_of_eq ?_) (h3 m)).trans_eq (by simp [Fin.sum_univ_three,o]; /-> ⊢ tr 0 + tr 1 + tr 1 = tr 0 + 2 * tr 1 -/ ring)
    --> m : Fin 3;  x✝¹ : m ∈ Finset.univ;  k : ι m;  x✝ : k ∈ Finset.univ
    --> ⊢ ∫ (p : (ℝ × ℝ) × ℝ), … ⟨m, k⟩ p ^ 2 * C.st hw p.1 ∂C.m3 = ∫ (p : ℝ × ℝ), C.st (χ m k) p ^ 2 * C.st hw p ∂C.m2
    have := integral_prod_mul (μ:=C.m2) (ν:=mP) (fun p => C.st (χ m k) p^2*C.st hw p) fun x => tg m x^2
    --> this : ∫ (z : (ℝ × ℝ) × ℝ), C.st (χ m k) z.1 ^ 2 * C.st hw z.1 * tg m z.2 ^ 2 ∂C.m2.prod mP = (∫ (x : ℝ × ℝ), C.st (χ m k) x ^ 2 * C.st hw x ∂C.m2) * ∫ (y : ℝ), tg m y ^ 2 ∂mP
    rw [(tg_n m).e,mul_one] at this; rw [←this]; congr 1; funext p; /-> this : … = ∫ (x : ℝ × ℝ), C.st (χ m k) x ^ 2 * C.st hw x ∂C.m2;  p : (ℝ × ℝ) × ℝ  ⊢ … = C.st (χ m k) p.1 ^ 2 * C.st hw p.1 * tg m p.2 ^ 2 -/ ring
  --> w u v z : P3 → ℝ;  lw : LB w;  lu : LB u;  lv : LB v;  lz : LB z
  --> du : ∀ (x s t : ℝ), HasDerivAt (fun s => w ((s, t), x)) (u ((s, t), x)) s
  --> dv : ∀ (x s t : ℝ), HasDerivAt (fun t => w ((s, t), x)) (v ((s, t), x)) t
  --> dz : ∀ (p : ℝ × ℝ) (x : ℝ), HasDerivAt (fun x => w (p, x)) (z (p, x)) x
  --> per : ∀ (p : ℝ × ℝ), w (p, π) = w (p, -π)
  --> ⊢ 0 ≤ … + ∑ k, (∫ (p : (ℝ × ℝ) × ℝ), (fun k p => C.st (χ k.fst k.snd) p.1 * tg k.fst p.2) k p * w p ∂C.m3) ^ 2
  let a (m p) := ∫ t, tg m t*w (p,t) ∂mP
  let r (p x) := w (p,x)-∑ m, tg m x*a m p
  let A (m : ℕ) : Ce := fun i j => F.L+(m:ℝ)^2*Cc i j+(V i j+δ i j*kap (τ i j) m)
  have E1 := (((lp2 C.m2 mP fun p => w p^2).mul F.L).sub (C.split lw)).le ((lp2 C.m2 mP fun p => u p^2).add (lp2 C.m2 mP fun p => v p^2)) fun x =>
    C.kin2 (w:=fun p => w (p,x)) (u:=fun p => u (p,x)) (v:=fun p => v (p,x)) (by fun_prop) (by fun_prop) (by fun_prop) (du x) (dv x)
  --> E1 : F.L * ∫ (p : (ℝ × ℝ) × ℝ), w p ^ 2 ∂C.m2.prod mP - (∫ (x : ℝ), C.DQ fun p => w (p, x) - ∑ m, tg m x * ∫ (t : ℝ), tg m t * w (p, t) ∂mP ∂mP + ∑ m, C.DQ fun p => ∫ (t : ℝ), tg m t * w (p, t) ∂mP) ≤ ∫ (p : (ℝ × ℝ) × ℝ), u p ^ 2 ∂C.m2.prod mP + ∫ (p : (ℝ × ℝ) × ℝ), v p ^ 2 ∂C.m2.prod mP
  have E2 := (lbi mP (fun x => C.DQ fun p => r p x) (by unfold DQ ip r a; fun_prop)).le (lsw mP C.m2 (fun x p => C.st (A 2) p*r p x^2) (by unfold r a; fun_prop)) fun x => by
    --> x : ℝ  ⊢ (C.DQ fun p => r p x) ≤ ∫ (y : ℝ × ℝ), C.st (A 2) y * r y x ^ 2 ∂C.m2
    simpa only [Finset.univ_eq_empty,Finset.sum_empty,add_zero] using k4 (fun p => r p x) (by unfold r a; /-> ⊢ LB fun p => w (p, x) - ∑ m, tg m x * ∫ (t : ℝ), tg m t * w (p, t) ∂mP -/ fun_prop)
  --> E2 : ∫ (x : ℝ), C.DQ fun p => r p x ∂mP ≤ ∫ (y : ℝ × ℝ), ∫ (x : ℝ), C.st (A 2) y * r y x ^ 2 ∂mP ∂C.m2
  have E3 := Finset.sum_le_sum (s:=.univ) fun m _ => h4 m (a m) (by unfold a; /-> m : Fin 3;  x✝ : m ∈ Finset.univ  ⊢ LB fun p => ∫ (t : ℝ), tg m t * w (p, t) ∂mP -/ fun_prop)
  --> E3 : ∑ i, C.DQ (a i) ≤ ∑ i, (∫ (p : ℝ × ℝ), C.st (fun i_1 j => F.L + ↑(o i) ^ 2 * Cc i_1 j + (V i_1 j + δ i_1 j * kap (τ i_1 j) (o i))) p * a i p ^ 2 ∂C.m2 + ∑ k, C.ip (χ i k) (a i) ^ 2)
  have E4 := ((HI.fsum fun m => lbi C.m2 (fun p => C.st (A (o m)) p*a m p^2) (by unfold a; fun_prop)).add (lbi C.m2 (fun p => ∫ x, C.st (A 2) p*r p x^2 ∂mP) (by unfold r a; fun_prop))).le
    (((lp1 C.m2 mP fun p => w p^2).mul F.L).add (lp1 C.m2 mP fun p => C.st Cc p.1*z p^2+(C.st V p.1+C.st δ p.1*(1+cos p.2))*w p^2)) fun p => by
      --> p : ℝ × ℝ
      --> ⊢ ∑ i, C.st (A (o i)) p * a i p ^ 2 + ∫ (x : ℝ), C.st (A 2) p * r p x ^ 2 ∂mP ≤ F.L * ∫ (y : ℝ), w (p, y) ^ 2 ∂mP + ∫ (y : ℝ), C.st Cc (p, y).1 * z (p, y) ^ 2 + (C.st V (p, y).1 + C.st δ (p, y).1 * (1 + cos (p, y).2)) * w (p, y) ^ 2 ∂mP
      obtain ⟨p1,p2,p3,p4⟩ := pos _ (C.r1.lt p.1) _ (C.r2.lt p.2)
      --> p1 : 0 ≤ Cc (C.ix p.1) (C.iy p.2);  p2 : 0 ≤ δ (C.ix p.1) (C.iy p.2)
      --> p3 : 0 ≤ τ (C.ix p.1) (C.iy p.2);  p4 : τ (C.ix p.1) (C.iy p.2) < 1
      have l : LB fun x => w (p,x) := by fun_prop
      have b := mul_le_mul_of_nonneg_left (wirt (dz p) (by fun_prop) (per p)) p1
      --> b : Cc (C.ix p.1) (C.iy p.2) * (4 * ∫ (x : ℝ), w (p, x) ^ 2 ∂mP - 4 * (∫ (t : ℝ), tg 0 t * w (p, t) ∂mP) ^ 2 - 3 * ((∫ (t : ℝ), tg 1 t * w (p, t) ∂mP) ^ 2 + (∫ (t : ℝ), tg 2 t * w (p, t) ∂mP) ^ 2)) ≤ Cc (C.ix p.1) (C.iy p.2) * ∫ (x : ℝ), z (p, x) ^ 2 ∂mP
      have c := mul_le_mul_of_nonneg_left (cosi l p3 p4) p2
      --> c : δ (C.ix p.1) (C.iy p.2) * (τ (C.ix p.1) (C.iy p.2) * (∫ (t : ℝ), tg 0 t * w (p, t) ∂mP) ^ 2 - τ (C.ix p.1) (C.iy p.2) / (2 * (1 - τ (C.ix p.1) (C.iy p.2))) * (∫ (t : ℝ), tg 1 t * w (p, t) ∂mP) ^ 2) ≤ δ (C.ix p.1) (C.iy p.2) * ∫ (x : ℝ), (1 + cos x) * w (p, x) ^ 2 ∂mP
      have d := (((((lbi mP fun x => z (p,x)^2).mul (C.st Cc p)).add ((lbi mP fun x => w (p,x)^2).mul (C.st V p))).add ((lbi mP fun x => (1+cos x)*w (p,x)^2).mul (C.st δ p))).cg (g:=fun x => C.st Cc p*z (p,x)^2+(C.st V p+C.st δ p*(1+cos x))*w (p,x)^2) (fun x => by ring) rfl).e
      --> d : ∫ (x : ℝ), C.st Cc p * z (p, x) ^ 2 + (C.st V p + C.st δ p * (1 + cos x)) * w (p, x) ^ 2 ∂mP = C.st Cc p * ∫ (x : ℝ), z (p, x) ^ 2 ∂mP + C.st V p * ∫ (x : ℝ), w (p, x) ^ 2 ∂mP + C.st δ p * ∫ (x : ℝ), (1 + cos x) * w (p, x) ^ 2 ∂mP
      dsimp only [r,a]; rw [d,integral_const_mul,(pyth l).e]
      --> ⊢ ∑ i, C.st (A (o i)) p * (∫ (t : ℝ), tg i t * w (p, t) ∂mP) ^ 2 + C.st (A 2) p * (∫ (x : ℝ), w (p, x) ^ 2 ∂mP - ∑ m, (∫ (t : ℝ), tg m t * w (p, t) ∂mP) ^ 2) ≤ F.L * ∫ (y : ℝ), w (p, y) ^ 2 ∂mP + (C.st Cc p * ∫ (x : ℝ), z (p, x) ^ 2 ∂mP + C.st V p * ∫ (x : ℝ), w (p, x) ^ 2 ∂mP + C.st δ p * ∫ (x : ℝ), (1 + cos x) * w (p, x) ^ 2 ∂mP)
      simp [Fin.sum_univ_three,o,A,st,kap]; linarith only [b,c,mul_nonneg (mul_nonneg p2 (div_nonneg p3 (mul_nonneg zero_le_two (sub_pos.2 p4).le))) (sq_nonneg (∫ t, tg 2 t*w (p,t) ∂mP))]
  --> E4 : ∑ i, ∫ (x : ℝ × ℝ), C.st (A (o i)) x * a i x ^ 2 ∂C.m2 + ∫ (x : ℝ × ℝ), ∫ (x_1 : ℝ), C.st (A 2) x * r x x_1 ^ 2 ∂mP ∂C.m2 ≤ F.L * ∫ (p : (ℝ × ℝ) × ℝ), w p ^ 2 ∂C.m2.prod mP + ∫ (p : (ℝ × ℝ) × ℝ), C.st Cc p.1 * z p ^ 2 + (C.st V p.1 + C.st δ p.1 * (1 + cos p.2)) * w p ^ 2 ∂C.m2.prod mP
  have E5 (m k) : ∫ p, C.st (χ m k) p.1*tg m p.2*w p ∂C.m3 = C.ip (χ m k) (a m) := by
    rw [←(lp1 C.m2 mP fun p => C.st (χ m k) p.1*tg m p.2*w p).e]; simp only [mul_assoc,integral_const_mul]; /-> ⊢ ∫ (x : ℝ × ℝ), C.st (χ m k) x * ∫ (a : ℝ), tg m a * w (x, a) ∂mP ∂C.m2 = C.ip (χ m k) (a m) -/ rfl
  rw [(((lbi C.m3 fun p => u p^2).add (lbi C.m3 fun p => v p^2)).add (lbi C.m3 fun p => C.st Cc p.1*z p^2+(C.st V p.1+C.st δ p.1*(1+cos p.2))*w p^2)).e,Fintype.sum_sigma]
  --> ⊢ 0 ≤ ∫ (x : (ℝ × ℝ) × ℝ), u x ^ 2 ∂C.m3 + ∫ (x : (ℝ × ℝ) × ℝ), v x ^ 2 ∂C.m3 + ∫ (x : (ℝ × ℝ) × ℝ), C.st Cc x.1 * z x ^ 2 + (C.st V x.1 + C.st δ x.1 * (1 + cos x.2)) * w x ^ 2 ∂C.m3 + ∑ x, ∑ y, (∫ (p : (ℝ × ℝ) × ℝ), … ⟨x, y⟩ p * w p ∂C.m3) ^ 2
  simp only [E5]; rw [Finset.sum_add_distrib] at E3
  --> E3 : ∑ i, C.DQ (a i) ≤ ∑ x, ∫ (p : ℝ × ℝ), C.st (fun i j => F.L + ↑(o x) ^ 2 * Cc i j + (V i j + δ i j * kap (τ i j) (o x))) p * a x p ^ 2 ∂C.m2 + ∑ x, ∑ k, C.ip (χ x k) (a x) ^ 2
  --> ⊢ 0 ≤ … + ∑ x, ∑ x_1, C.ip (χ x x_1) (a x) ^ 2
  simp only [r,a,A,m3] at E2 E3 E4 ⊢; linarith only [E1,E2,E3,E4]
end Cx
end
end
section
open MeasureTheory Real Set Filter Topology
open scoped ContDiff
noncomputable section
def XX (σ θ : ℝ) (p : P3) : Space := !₂[1.274*sinh p.1.1*sin p.1.2*cos (p.2+θ),1.274*sinh p.1.1*sin p.1.2*sin (p.2+θ),-1.274*σ*cosh p.1.1*cos p.1.2]
def XM (σ θ : ℝ) (p : P3) : Matrix (Fin 3) (Fin 3) ℝ := !![
  1.274*sinh p.1.1*sin p.1.2* -sin (p.2+θ),1.274*cosh p.1.1*sin p.1.2*cos (p.2+θ),1.274*sinh p.1.1*cos p.1.2*cos (p.2+θ);
  1.274*sinh p.1.1*sin p.1.2*cos (p.2+θ),1.274*cosh p.1.1*sin p.1.2*sin (p.2+θ),1.274*sinh p.1.1*cos p.1.2*sin (p.2+θ);
  0,-1.274*σ*sinh p.1.1*cos p.1.2,1.274*σ*cosh p.1.1*sin p.1.2]
def Dm : Set P3 := (Ioo 0 (arcosh 1000) ×ˢ Ioo 0 π) ×ˢ Ioc (-π) π
lemma Dm_m : MeasurableSet Dm := (measurableSet_Ioo.prod measurableSet_Ioo).prod measurableSet_Ioc
def JJ (ξ η : ℝ) : ℝ := 3.246152*(ξ^2-η^2)
def Jp (p : P3) := JJ (cosh p.1.1) (-cos p.1.2)
def wp (p : P3) := sinh p.1.1*sin p.1.2
lemma Dm_p {p} (h : p ∈ Dm) : 0<wp p ∧ 1<cosh p.1.1 ∧ -1< -cos p.1.2 ∧ -cos p.1.2<1 ∧ 0<Jp p := by
  have a := sin_pos_of_mem_Ioo h.1.2; have b := one_lt_cosh.2 h.1.1.1.ne'; have c := sin_sq_add_cos_sq p.1.2
  --> a : 0 < sin p.1.2;  b : 1 < cosh p.1.1;  c : sin p.1.2 ^ 2 + cos p.1.2 ^ 2 = 1
  exact ⟨mul_pos (sinh_pos_iff.2 h.1.1.1) a,b,by nlinarith,by nlinarith,by unfold Jp JJ; /-> ⊢ 0 < 3.246152 * (cosh p.1.1 ^ 2 - (-cos p.1.2) ^ 2) -/ nlinarith⟩
def rho (y : Space) := √(y 0^2+y 1^2)
lemma XX0 (σ θ p) : XX σ θ p 0 = 1.274*wp p*cos (p.2+θ) := by simp [XX,wp,mul_assoc]
lemma XX1 (σ θ p) : XX σ θ p 1 = 1.274*wp p*sin (p.2+θ) := by simp [XX,wp,mul_assoc]
lemma XX2 {σ : ℝ} (h : σ=1 ∨ σ= -1) (θ p) : σ*XX σ θ p 2 = 1.274*cosh p.1.1* -cos p.1.2 := by rcases h with rfl|rfl <;> simp [XX]
lemma XXr (σ θ) {p} (h : p ∈ Dm) : rho (XX σ θ p) = 1.274*wp p := by
  rw [rho,XX0,XX1,mul_pow,mul_pow _ (sin _),←mul_add,cos_sq_add_sin_sq,mul_one,sqrt_sq (by linarith [(Dm_p h).1])]
lemma wp_sq (p) : wp p^2 = (cosh p.1.1^2-1)*(1-(-cos p.1.2)^2) := by rw [wp,mul_pow,sinh_sq,sin_sq,neg_sq]
lemma XXc (σ θ p) : XX σ θ p 0*cos θ+XX σ θ p 1*sin θ = 1.274*wp p*cos p.2 := by
  rw [XX0,XX1,cos_add,sin_add]; /-> ⊢ 1.274 * wp p * (cos p.2 * cos θ - sin p.2 * sin θ) * cos θ + 1.274 * wp p * (sin p.2 * cos θ + cos p.2 * sin θ) * sin θ = 1.274 * wp p * cos p.2 -/ linear_combination 1.274*wp p*cos p.2*sin_sq_add_cos_sq θ
lemma XX_inj {σ : ℝ} (h : σ=1 ∨ σ= -1) (θ) : InjOn (XX σ θ) Dm := by
  intro p a q b e
  --> p : P3;  a : p ∈ Dm;  q : P3;  b : q ∈ Dm;  e : XX σ θ p = XX σ θ q  ⊢ p = q
  obtain ⟨p0,p1,p2,p3,-⟩ := Dm_p a; obtain ⟨q0,q1,q2,q3,-⟩ := Dm_p b
  --> p0 : 0 < wp p;  p1 : 1 < cosh p.1.1;  p2 : -1 < -cos p.1.2;  p3 : -cos p.1.2 < 1;  q0 : 0 < wp q
  --> q1 : 1 < cosh q.1.1;  q2 : -1 < -cos q.1.2;  q3 : -cos q.1.2 < 1
  have w : wp p=wp q := by have := XXr σ θ a; rw [e,XXr σ θ b] at this; /-> this : 1.274 * wp q = 1.274 * wp p -/ linarith
  have z := XX2 h θ p; rw [e,XX2 h] at z
  --> z : 1.274 * cosh q.1.1 * -cos q.1.2 = 1.274 * cosh p.1.1 * -cos p.1.2
  have s := wp_sq p; rw [w,wp_sq] at s
  --> s : (cosh q.1.1 ^ 2 - 1) * (1 - (-cos q.1.2) ^ 2) = (cosh p.1.1 ^ 2 - 1) * (1 - (-cos p.1.2) ^ 2)
  have u : cosh p.1.1+cos p.1.2=cosh q.1.1+cos q.1.2 := (sq_eq_sq₀ (by linarith) (by linarith)).1 (by
    --> ⊢ (cosh p.1.1 + cos p.1.2) ^ 2 = (cosh q.1.1 + cos q.1.2) ^ 2
    have z' : cosh p.1.1*cos p.1.2=cosh q.1.1*cos q.1.2 := by linarith
    linarith [congrArg (·^2) z'])
  have v : cosh p.1.1-cos p.1.2=cosh q.1.1-cos q.1.2 := (sq_eq_sq₀ (by linarith) (by linarith)).1 (by linarith [congrArg (·^2) u])
  refine Prod.ext (Prod.ext (cosh_strictMonoOn.injOn a.1.1.1.le b.1.1.1.le (by linarith)) (injOn_cos (Ioo_subset_Icc_self a.1.2) (Ioo_subset_Icc_self b.1.2) (by linarith))) ?_
  --> ⊢ p.2 = q.2
  have c := XX0 σ θ p; rw [e,XX0,w] at c
  --> c : 1.274 * wp q * cos (q.2 + θ) = 1.274 * wp q * cos (p.2 + θ)
  have d := XX1 σ θ p; rw [e,XX1,w] at d
  --> d : 1.274 * wp q * sin (q.2 + θ) = 1.274 * wp q * sin (p.2 + θ)
  have := Angle.cos_sin_inj (mul_left_cancel₀ (by positivity) c) (mul_left_cancel₀ (by positivity) d)
  --> this : ↑(q.2 + θ) = ↑(p.2 + θ)
  rw [Angle.coe_add,Angle.coe_add,add_left_inj] at this
  --> this : ↑q.2 = ↑p.2
  rw [←Angle.toReal_coe_eq_self_iff.2 a.2,←this,Angle.toReal_coe_eq_self_iff.2 b.2]
lemma polar (y : Space) : ∃ θ, y 0=rho y*cos θ ∧ y 1=rho y*sin θ := by
  have : rho y=‖(⟨y 0,y 1⟩:ℂ)‖ := by rw [Complex.norm_eq_sqrt_sq_add_sq]; /-> ⊢ rho y = √({ re := y.ofLp 0, im := y.ofLp 1 }.re ^ 2 + { re := y.ofLp 0, im := y.ofLp 1 }.im ^ 2) -/ rfl
  exact ⟨Complex.arg ⟨y 0,y 1⟩,by simp [this]⟩
lemma rho_sq (y) : rho y^2=y 0^2+y 1^2 := sq_sqrt (by positivity)
lemma XX_surj {σ : ℝ} (h : σ=1 ∨ σ= -1) (θ) (y : Space) (a : y 0 ≠ 0) (b : ‖y‖<1270) : y ∈ XX σ θ '' Dm := by
  have r0 : 0<rho y := by unfold rho; /-> ⊢ 0 < √(y.ofLp 0 ^ 2 + y.ofLp 1 ^ 2) -/ positivity
  have n : ‖y‖^2=rho y^2+(σ*y 2)^2 := by rw [rho_sq,nsq,Fin.sum_univ_three]; /-> ⊢ y.ofLp 0 ^ 2 + y.ofLp 1 ^ 2 + y.ofLp 2 ^ 2 = y.ofLp 0 ^ 2 + y.ofLp 1 ^ 2 + (σ * y.ofLp 2) ^ 2 -/ rcases h with rfl|rfl <;> ring
  have R (c : ℝ) : ∃ r : ℝ, r^2=rho y^2+c^2 ∧ c<r := ⟨_,sq_sqrt (by positivity),lt_sqrt_of_sq_lt (by nlinarith)⟩
  obtain ⟨r,r1,r2⟩ := R (1.274+σ*y 2); obtain ⟨s,s1,s2⟩ := R (1.274-σ*y 2)
  --> r : ℝ;  r1 : r ^ 2 = rho y ^ 2 + (1.274 + σ * y.ofLp 2) ^ 2;  r2 : 1.274 + σ * y.ofLp 2 < r;  s : ℝ
  --> s1 : s ^ 2 = rho y ^ 2 + (1.274 - σ * y.ofLp 2) ^ 2;  s2 : 1.274 - σ * y.ofLp 2 < s
  obtain ⟨ξ,η,rfl,rfl⟩ : ∃ ξ η : ℝ, r=1.274*(ξ+η) ∧ s=1.274*(ξ-η) := ⟨(r+s)/2.548,(r-s)/2.548,by ring,by ring⟩
  have x1 : 1<ξ := by linarith
  have z : σ*y 2=1.274*ξ*η := by linarith
  rw [z] at r1 n
  --> n : ‖y‖ ^ 2 = rho y ^ 2 + (1.274 * ξ * η) ^ 2
  --> r1 : (1.274 * (ξ + η)) ^ 2 = rho y ^ 2 + (1.274 + 1.274 * ξ * η) ^ 2
  have e : rho y^2=1.274^2*((ξ^2-1)*(1-η^2)) := by linarith
  have e1 : 0<1-η^2 := pos_of_mul_pos_right (a:=ξ^2-1) (by nlinarith only [e,r0]) (by nlinarith only [x1])
  have x2 : ξ<1000 := by rw [e] at n; /-> n : ‖y‖ ^ 2 = 1.274 ^ 2 * ((ξ ^ 2 - 1) * (1 - η ^ 2)) + (1.274 * ξ * η) ^ 2 -/ nlinarith only [n,b,norm_nonneg y,sq_nonneg η]
  have y1 : -1<η := by nlinarith only [e1]
  have y2 : η<1 := by nlinarith only [e1]
  obtain ⟨t,t0,t1⟩ := polar y
  --> t : ℝ;  t0 : y.ofLp 0 = rho y * cos t;  t1 : y.ofLp 1 = rho y * sin t
  let p : P3 := ((arcosh ξ,arccos (-η)),((t-θ:ℝ):Angle).toReal)
  have m : p ∈ Dm := ⟨⟨⟨arcosh_pos x1,(arcosh_lt_arcosh (by linarith) (by norm_num)).2 x2⟩,arccos_pos.2 (by linarith),arccos_lt_pi.2 (by linarith)⟩,Angle.toReal_mem_Ioc ((t-θ:ℝ):Angle)⟩
  have c1 : cosh p.1.1=ξ := cosh_arcosh x1.le
  have c2 : -cos p.1.2=η := neg_eq_iff_eq_neg.2 (cos_arccos (by linarith) (by linarith))
  have w : 1.274*wp p=rho y := (sq_eq_sq₀ (by linarith [(Dm_p m).1]) r0.le).1 (by rw [mul_pow,wp_sq,c1,c2,e])
  have an : ((p.2+θ:ℝ):Angle)=t := by simp [p]
  refine ⟨p,m,PiLp.ext (all3 ?_ ?_ ?_)⟩
  --> ⊢ (XX σ θ p).ofLp 0 = y.ofLp 0
  · rw [XX0,w,←Angle.cos_coe,an,t0]; /-> ⊢ rho y * (↑t).cos = rho y * cos t -/ rfl
  --> ⊢ (XX σ θ p).ofLp 1 = y.ofLp 1
  · rw [XX1,w,←Angle.sin_coe,an,t1]; /-> ⊢ rho y * (↑t).sin = rho y * sin t -/ rfl
  --> ⊢ (XX σ θ p).ofLp 2 = y.ofLp 2
  · have := XX2 h θ p; rw [c1,c2,←z] at this; /-> this : σ * (XX σ θ p).ofLp 2 = σ * y.ofLp 2 -/ rcases h with rfl|rfl <;> linarith only [this]
def e3 : (Fin 3 → ℝ) ≃ᵐ P3 := (MeasurableEquiv.piFinSuccAbove (fun _ => ℝ) 0).trans (((MeasurableEquiv.refl ℝ).prodCongr .finTwoArrow).trans .prodComm)
lemma e3_ap (v) : e3 v=((v 1,v 2),v 0) := rfl
lemma e3_mp : MeasurePreserving e3 := (Measure.measurePreserving_swap.comp ((MeasurePreserving.id volume).prod (volume_preserving_finTwoArrow ℝ))).comp (volume_preserving_piFinSuccAbove (fun _ => ℝ) 0)
lemma XX_d (σ θ v) : HasFDerivAt (fun v => (XX σ θ (e3 v)).ofLp) (Matrix.toLin' (XM σ θ (e3 v))).toContinuousLinearMap v := by
  have d (i : Fin 3) := hasFDerivAt_apply (𝕜:=ℝ) i v
  --> d : ∀ (i : Fin 3), HasFDerivAt (fun f => f i) (ContinuousLinearMap.proj i) v
  refine hasFDerivAt_pi'' (all3 (((((d 1).sinh.const_mul 1.274).fun_mul (d 2).sin).fun_mul ((d 0).add_const θ).cos).congr_fderiv ?_) (((((d 1).sinh.const_mul 1.274).fun_mul (d 2).sin).fun_mul ((d 0).add_const θ).sin).congr_fderiv ?_) ((((d 1).cosh.const_mul (-1.274*σ)).fun_mul (d 2).cos).congr_fderiv ?_))
  --> ⊢ (1.274 * sinh (v 1) * sin (v 2)) • -sin (v 0 + θ) • ContinuousLinearMap.proj 0 + cos (v 0 + θ) • ((1.274 * sinh (v 1)) • cos (v 2) • ContinuousLinearMap.proj 2 + sin (v 2) • 1.274 • cosh (v 1) • ContinuousLinearMap.proj 1) = ContinuousLinearMap.proj 0 ∘SL LinearMap.toContinuousLinearMap (Matrix.toLin' (XM σ θ (e3 v)))
  all_goals (refine ContinuousLinearMap.ext fun w => ?_; simp [XM,e3_ap,dotProduct,Fin.sum_univ_three]; ring)
lemma XM_det {σ : ℝ} (h : σ=1 ∨ σ= -1) (θ) {p} (m : p ∈ Dm) : |(Matrix.toLin' (XM σ θ p)).toContinuousLinearMap.det| = 0.637*wp p*Jp p := by
  have : (XM σ θ p).det = -σ*(0.637*wp p*Jp p) := by
    have a := sin_sq p.1.2; have b := sin_sq (p.2+θ); have c := sinh_sq p.1.1
    --> a : sin p.1.2 ^ 2 = 1 - cos p.1.2 ^ 2;  b : sin (p.2 + θ) ^ 2 = 1 - cos (p.2 + θ) ^ 2
    --> c : sinh p.1.1 ^ 2 = cosh p.1.1 ^ 2 - 1
    norm_num [Matrix.det_fin_three,XM,wp,Jp,JJ,Matrix.cons_val_two]; clear h m; grind
  obtain ⟨a,-,-,-,b⟩ := Dm_p m
  --> a : 0 < wp p;  b : 0 < Jp p
  rw [LinearMap.det_toContinuousLinearMap,LinearMap.det_toLin',this,abs_mul,abs_of_pos (a:=_*_) (by positivity)]; /-> ⊢ |(-σ)| * (0.637 * wp p * Jp p) = 0.637 * wp p * Jp p -/ rcases h with rfl|rfl <;> simp
lemma XX_cv {σ : ℝ} (h : σ=1 ∨ σ= -1) (θ) (g : Space → ℝ) : (IntegrableOn g (XX σ θ '' Dm) ↔ IntegrableOn (fun p => 0.637*wp p*Jp p*g (XX σ θ p)) Dm) ∧ ∫ y in XX σ θ '' Dm, g y = ∫ p in Dm, 0.637*wp p*Jp p*g (XX σ θ p) := by
  have m := e3.measurable Dm_m
  --> m : MeasurableSet (⇑e3 ⁻¹' Dm)
  have i : InjOn (fun v => (XX σ θ (e3 v)).ofLp) (e3 ⁻¹' Dm) := fun v a w b e => e3.injective (XX_inj h θ a b (WithLp.ofLp_injective _ e))
  have d := fun v (_ : v ∈ e3 ⁻¹' Dm) => (XX_d σ θ v).hasFDerivWithinAt (s:=e3 ⁻¹' Dm)
  --> d : ∀ v ∈ ⇑e3 ⁻¹' Dm, HasFDerivWithinAt (fun v => (XX σ θ (e3 v)).ofLp) (LinearMap.toContinuousLinearMap (Matrix.toLin' (XM σ θ (e3 v)))) (⇑e3 ⁻¹' Dm) v
  have e : XX σ θ '' Dm = WithLp.toLp 2 '' ((fun v => (XX σ θ (e3 v)).ofLp) '' (e3 ⁻¹' Dm)) := by
    conv_lhs => rw [←e3.image_preimage Dm]
    --> ⊢ XX σ θ '' ⇑e3 '' ⇑e3 ⁻¹' Dm = WithLp.toLp 2 '' (fun v => (XX σ θ (e3 v)).ofLp) '' ⇑e3 ⁻¹' Dm
    simp only [image_image]
  have P := PiLp.volume_preserving_toLp (Fin 3)
  --> P : MeasurePreserving (WithLp.toLp 2) volume volume
  have Q : MeasurableEmbedding (WithLp.toLp 2 : _ → Space) := (MeasurableEquiv.toLp 2 _).measurableEmbedding
  --> Q : MeasurableEmbedding (WithLp.toLp 2)
  rw [e]; constructor
  --> ⊢ IntegrableOn g (WithLp.toLp 2 '' (fun v => (XX σ θ (e3 v)).ofLp) '' ⇑e3 ⁻¹' Dm) volume ↔ …
  · rw [P.integrableOn_image Q,integrableOn_image_iff_integrableOn_abs_det_fderiv_smul volume m d i,←e3_mp.integrableOn_comp_preimage e3.measurableEmbedding]
    --> ⊢ IntegrableOn (fun x => |(LinearMap.toContinuousLinearMap (Matrix.toLin' (XM σ θ (e3 x)))).det| • (g ∘ WithLp.toLp 2) (XX σ θ (e3 x)).ofLp) (⇑e3 ⁻¹' Dm) volume ↔ IntegrableOn (… ∘ ⇑e3) (⇑e3 ⁻¹' Dm) volume
    exact integrableOn_congr_fun (fun v k => by simp only [XM_det h θ k]; rfl) m
  --> ⊢ ∫ (y : Space) in WithLp.toLp 2 '' (fun v => (XX σ θ (e3 v)).ofLp) '' ⇑e3 ⁻¹' Dm, g y = …
  · rw [P.setIntegral_image_emb Q,integral_image_eq_integral_abs_det_fderiv_smul volume m d i,←e3_mp.setIntegral_preimage_emb e3.measurableEmbedding]
    --> ⊢ ∫ (x : Fin 3 → ℝ) in ⇑e3 ⁻¹' Dm, |(LinearMap.toContinuousLinearMap (Matrix.toLin' (XM σ θ (e3 x)))).det| • g (WithLp.toLp 2 (XX σ θ (e3 x)).ofLp) = ∫ (x : Fin 3 → ℝ) in ⇑e3 ⁻¹' Dm, 0.637 * wp (e3 x) * Jp (e3 x) * g (XX σ θ (e3 x)) ∂volume
    exact setIntegral_congr_fun m fun v k => by simp only [XM_det h θ k]; /-> v : Fin 3 → ℝ;  k : v ∈ ⇑e3 ⁻¹' Dm  ⊢ (0.637 * wp (e3 v) * Jp (e3 v)) • g (WithLp.toLp 2 (XX σ θ (e3 v)).ofLp) = 0.637 * wp (e3 v) * Jp (e3 v) * g (XX σ θ (e3 v)) -/ rfl
@[fun_prop] lemma XX_c (σ θ) : Continuous (XX σ θ) := by unfold XX; /-> ⊢ Continuous fun p => !₂[1.274 * sinh p.1.1 * sin p.1.2 * cos (p.2 + θ), 1.274 * sinh p.1.1 * sin p.1.2 * sin (p.2 + θ), -1.274 * σ * cosh p.1.1 * cos p.1.2] -/ fun_prop
def WD (σ θ : ℝ) (u : Space → ℝ) (j : Fin 3) (p : P3) := ∑ k, XM σ θ p k j*pd u k (XX σ θ p)
lemma WD_lb (σ θ) {u} (h : ContDiff ℝ ∞ u) (j) : LB (WD σ θ u j) := .of (continuous_finset_sum _ fun k _ => Continuous.mul (by fin_cases k <;> fin_cases j <;> simp [XM] <;> fun_prop) ((pd_cont h k).comp (XX_c σ θ)))
lemma WD_d (σ θ) {u} (h : ContDiff ℝ ∞ u) (j) (v : Fin 3 → ℝ) : HasDerivAt (fun t => u (XX σ θ (e3 (Function.update v j t)))) (WD σ θ u j (e3 v)) (v j) := by
  have a := (XX_d σ θ v).comp_hasDerivAt_of_eq (v j) (hasDerivAt_update v j (v j)) (by simp)
  --> a : HasDerivAt ((fun v => (XX σ θ (e3 v)).ofLp) ∘ Function.update v j) ((LinearMap.toContinuousLinearMap (Matrix.toLin' (XM σ θ (e3 v)))) (Pi.single j 1)) (v j)
  have b := (EuclideanSpace.equiv (Fin 3) ℝ).symm.hasFDerivAt.comp_hasDerivAt _ a
  --> b : HasDerivAt (⇑(EuclideanSpace.equiv (Fin 3) ℝ).symm ∘ (fun v => (XX σ θ (e3 v)).ofLp) ∘ Function.update v j) (↑(EuclideanSpace.equiv (Fin 3) ℝ).symm ((LinearMap.toContinuousLinearMap (Matrix.toLin' (XM σ θ (e3 v)))) (Pi.single j 1))) (v j)
  refine ((h.differentiable (by simp) (XX σ θ (e3 v))).hasFDerivAt.comp_hasDerivAt_of_eq _ b (by simp)).congr_deriv ?_
  --> ⊢ (fderiv ℝ u (XX σ θ (e3 v))) (↑(EuclideanSpace.equiv (Fin 3) ℝ).symm ((LinearMap.toContinuousLinearMap (Matrix.toLin' (XM σ θ (e3 v)))) (Pi.single j 1))) = WD σ θ u j (e3 v)
  simp only [WD,pd,←smul_eq_mul,←map_smul,←map_sum]; congr 1; ext k; /-> k : Fin 3  ⊢ ….ofLp k = (∑ x, XM σ θ (e3 v) x j • ee x).ofLp k -/ simp [Pi.single_apply]
lemma WD_le {σ : ℝ} (h : σ=1 ∨ σ= -1) (θ u p) {c : ℝ} (k : c*(1.274*wp p)^2 ≤ Jp p/2) : WD σ θ u 1 p^2+WD σ θ u 2 p^2+c*WD σ θ u 0 p^2 ≤ Jp p*((∑ k, pd u k (XX σ θ p)^2)/2) := by
  have := mul_nonneg (sub_nonneg.2 k) (sq_nonneg (cos (p.2+θ)*pd u 1 (XX σ θ p)-sin (p.2+θ)*pd u 0 (XX σ θ p)))
  --> this : 0 ≤ (Jp p / 2 - c * (1.274 * wp p) ^ 2) * (cos (p.2 + θ) * pd u 1 (XX σ θ p) - sin (p.2 + θ) * pd u 0 (XX σ θ p)) ^ 2
  refine (le_add_of_nonneg_right this).trans_eq ?_
  --> ⊢ … + (Jp p / 2 - c * (1.274 * wp p) ^ 2) * (cos (p.2 + θ) * pd u 1 (XX σ θ p) - sin (p.2 + θ) * pd u 0 (XX σ θ p)) ^ 2 = …
  have a := sin_sq p.1.2; have b := sin_sq (p.2+θ); have c := sinh_sq p.1.1
  --> k : c✝ * (1.274 * wp p) ^ 2 ≤ Jp p / 2;  this : 0 ≤ (Jp p / 2 - c✝ * (1.274 * wp p) ^ 2) * …
  --> a : sin p.1.2 ^ 2 = 1 - cos p.1.2 ^ 2;  b : sin (p.2 + θ) ^ 2 = 1 - cos (p.2 + θ) ^ 2
  --> c : sinh p.1.1 ^ 2 = cosh p.1.1 ^ 2 - 1
  --> ⊢ WD σ θ u 1 p ^ 2 + WD σ θ u 2 p ^ 2 + c✝ * WD σ θ u 0 p ^ 2 + (Jp p / 2 - c✝ * (1.274 * wp p) ^ 2) * … = …
  have d : σ^2=1 := by rcases h with rfl|rfl <;> simp
  clear this k h
  norm_num [WD,Fin.sum_univ_three,XM,wp,Jp,JJ,Matrix.cons_val_two]; grind
structure Pt (xl xh yl yh σ ξ η : ℝ) (y : Space) : Prop where
  s : σ=1 ∨ σ= -1
  x1 : 1<ξ
  y1 : -1<η
  y2 : η<1
  x : xl ≤ ξ ∧ ξ ≤ xh
  e : yl ≤ η ∧ η ≤ yh
  z : σ*y 2=1.274*ξ*η
  r : rho y^2=1.274^2*((ξ^2-1)*(1-η^2))
lemma Cx.hi {F G} (C : Cx F G) (f : P3 → ℝ) (l : LB f := by fun_prop) : HI (volume.restrict Dm) (fun p => wp p*f p) (∫ p, f p ∂C.m3) := by
  have L : LB fun p => wp p*f p := (LB.of (by unfold wp; fun_prop)).mul l
  have : volume.restrict Dm = ((mI 0 (arcosh 1000)).prod (mI 0 π)).prod mP := by
    rw [Dm,Measure.volume_eq_prod,←Measure.prod_restrict,Measure.volume_eq_prod,←Measure.prod_restrict]; /-> ⊢ ((volume.restrict (Ioo 0 (arcosh 1000))).prod (volume.restrict (Ioo 0 π))).prod (volume.restrict (Ioc (-π) π)) = … -/ simp only [restrict_Ioo_eq_restrict_Ioc]
  rw [this]; refine ⟨(lbi _ _ L).i,?_⟩
  --> ⊢ ∫ (x : P3), wp x * f x ∂((mI 0 (arcosh 1000)).prod (mI 0 π)).prod mP = ∫ (p : (ℝ × ℝ) × ℝ), f p ∂C.m3
  rw [←(lp1 _ _ _ L).e,←(lp1 _ _ _ l).e,←(lp1 _ _ _ (LB.integral mP (f:=fun p x => wp (p,x)*f (p,x)) L)).e,←(lp1 _ _ _ (LB.integral mP (f:=fun p x => f (p,x)) l)).e]
  --> ⊢ ∫ (x : ℝ), ∫ (y : ℝ), ∫ (y_1 : ℝ), wp ((x, y), y_1) * f ((x, y), y_1) ∂mP ∂mI 0 π ∂mI 0 (arcosh 1000) = ∫ (x : ℝ), ∫ (y : ℝ), ∫ (y_1 : ℝ), f ((x, y), y_1) ∂mP ∂C.ν ∂C.μ
  simp only [C.i1,C.i2,wp,mul_assoc,integral_const_mul,restrict_Ioo_eq_restrict_Ioc]
lemma Cx.low {F G} (C : Cx F G) {hw Cc V δ τ : Ce} {tr : ℕ → ℝ} (h : ∀ m<3, C.Se hw m (fun i j => F.L+(m:ℝ)^2*Cc i j+(V i j+δ i j*kap (τ i j) m)) (tr m)) (pos : ∀ i<F.n, ∀ j<G.n, 0 ≤ Cc i j ∧ 0 ≤ δ i j ∧ 0 ≤ τ i j ∧ τ i j<1)
    {σ : ℝ} (hσ : σ=1 ∨ σ= -1) (θ : ℝ) {g W : Space → ℝ} (dg : ContDiff ℝ ∞ g) (lW : LI W) (out : ∀ y, 1270 ≤ ‖y‖ → 0 ≤ W y)
    (cell : ∀ i<F.n, ∀ j<G.n, ∀ ξ η y, Pt (F.x i) (F.x (i+1)) (G.x j) (G.x (j+1)) σ ξ η y → Cc i j*rho y^2 ≤ JJ ξ η/2 ∧ (i ≠ 0 → g y^2/JJ ξ η ≤ hw i j) ∧ ∀ c, -1 ≤ c → y 0*cos θ+y 1*sin θ=rho y*c → V i j+δ i j*(1+c) ≤ JJ ξ η*W y) :
    Low (fun u => ∫ y, (∑ k, pd (fun y => g y*u y) k y^2)/2+W y*(g y*u y)^2) (tr 0+2*tr 1) := by
  obtain ⟨ι,I,χ,l,z,t,m⟩ := Cx.three h pos
  --> ι : Type;  I : Fintype ι;  χ : ι → P3 → ℝ;  l : ∀ (k : ι), LB (χ k)
  --> z : ∀ (k : ι) (p : P3), C.ix p.1.1 = 0 → χ k p = 0
  --> t : ∑ k, ∫ (p : (ℝ × ℝ) × ℝ), χ k p ^ 2 * C.st hw p.1 ∂C.m3 ≤ tr 0 + 2 * tr 1
  have K (p) (a : p ∈ Dm) := cell _ (C.r1.lt p.1.1) _ (C.r2.lt p.1.2) _ _ (XX σ θ p) ⟨hσ,(Dm_p a).2.1,(Dm_p a).2.2.1,(Dm_p a).2.2.2.1,C.b1 _ a.1.1,C.b2 _ a.1.2,XX2 hσ θ p,by rw [XXr σ θ a,mul_pow,wp_sq]⟩
  --> K : ∀ p ∈ Dm, Cc (C.ix p.1.1) (C.iy p.1.2) * rho (XX σ θ p) ^ 2 ≤ JJ (cosh p.1.1) (-cos p.1.2) / 2 ∧ (C.ix p.1.1 ≠ 0 → g (XX σ θ p) ^ 2 / JJ (cosh p.1.1) (-cos p.1.2) ≤ hw (C.ix p.1.1) (C.iy p.1.2)) ∧ ∀ (c : (fun x => ℝ) 0), -1 ≤ c → (XX σ θ p).ofLp 0 * cos θ + (XX σ θ p).ofLp 1 * sin θ = rho (XX σ θ p) * c → V (C.ix p.1.1) (C.iy p.1.2) + δ (C.ix p.1.1) (C.iy p.1.2) * (1 + c) ≤ JJ (cosh p.1.1) (-cos p.1.2) * W (XX σ θ p)
  have mi := Dm_m.image_of_continuousOn_injOn (XX_c σ θ).continuousOn (XX_inj hσ θ)
  --> mi : MeasurableSet (XX σ θ '' Dm)
  obtain ⟨c,c0,c2⟩ : ∃ c : ℝ, 0<c ∧ 0.637=c^2 := ⟨√0.637,by positivity,(sq_sqrt (by norm_num)).symm⟩
  have E (k) : ∃ φ : Space → ℝ, (Measurable φ ∧ MemLp φ 2) ∧ ∫ y, φ y^2 ≤ ∫ p, χ k p^2*C.st hw p.1 ∂C.m3 ∧ ∀ u : Space → ℝ, Continuous u → ∫ y, φ y*u y = c*∫ p, χ k p*(g (XX σ θ p)*u (XX σ θ p)) ∂C.m3 := by
    have := (l k).m; have := dg.continuous
    --> this✝ : Measurable (χ k);  this : Continuous g
    obtain ⟨f,fm,fe⟩ := ((XX_c σ θ).continuousOn.measurableEmbedding Dm_m (XX_inj hσ θ)).exists_measurable_extend ((show Measurable fun p => χ k p*g (XX σ θ p)/(c*Jp p) by unfold Jp JJ; fun_prop).comp measurable_subtype_coe) (fun _ => ⟨0⟩)
    --> f : Space → ℝ;  fm : Measurable f
    --> fe : f ∘ Dm.domRestrict (XX σ θ) = (fun p => χ k p * g (XX σ θ p) / (c * Jp p)) ∘ Subtype.val
    have e (p) (a : p ∈ Dm) : f (XX σ θ p)=χ k p*g (XX σ θ p)/(c*Jp p) := congrFun fe ⟨p,a⟩
    have s (y) : (XX σ θ '' Dm).indicator f y^2 = (XX σ θ '' Dm).indicator (fun y => f y^2) y := by unfold indicator; /-> ⊢ (if y ∈ XX σ θ '' Dm then f y else 0) ^ 2 = if y ∈ XX σ θ '' Dm then (fun y => f y ^ 2) y else 0 -/ split_ifs <;> simp
    have H := C.hi fun p => χ k p^2*C.st hw p.1
    --> H : HI (volume.restrict Dm) (fun p => wp p * (χ k p ^ 2 * C.st hw p.1)) (∫ (p : (ℝ × ℝ) × ℝ), χ k p ^ 2 * C.st hw p.1 ∂C.m3)
    have B : ∀ᵐ p ∂volume.restrict Dm, ‖0.637*wp p*Jp p*f (XX σ θ p)^2‖ ≤ wp p*(χ k p^2*C.st hw p.1) := ae_restrict_of_forall_mem Dm_m fun p a => by
      --> p : P3;  a : p ∈ Dm  ⊢ ‖0.637 * wp p * Jp p * f (XX σ θ p) ^ 2‖ ≤ wp p * (χ k p ^ 2 * C.st hw p.1)
      obtain ⟨a1,-,-,-,a2⟩ := Dm_p a
      --> a1 : 0 < wp p;  a2 : 0 < Jp p
      rw [norm_of_nonneg (by positivity),e p a,c2]
      --> ⊢ c ^ 2 * wp p * Jp p * (χ k p * g (XX σ θ p) / (c * Jp p)) ^ 2 ≤ wp p * (χ k p ^ 2 * C.st hw p.1)
      by_cases i : C.ix p.1.1=0; /-> i : C.ix p.1.1 = 0 -/ simp [z k p i]
      --> i : ¬C.ix p.1.1 = 0
      calc _ = wp p*(χ k p^2*(g (XX σ θ p)^2/Jp p)) := by field_simp
        _ ≤ _ := by gcongr; /-> ⊢ g (XX σ θ p) ^ 2 / Jp p ≤ C.st hw p.1 -/ exact (K p a).2.1 i
    have I := H.i.mono' (Measurable.aestronglyMeasurable (by unfold wp Jp JJ; fun_prop)) B
    --> I : Integrable (fun a => 0.637 * wp a * Jp a * f (XX σ θ a) ^ 2) (volume.restrict Dm)
    refine ⟨_,⟨fm.indicator mi,(memLp_two_iff_integrable_sq (fm.indicator mi).aestronglyMeasurable).2 ?_⟩,?_,fun u cu => ?_⟩
    --> ⊢ Integrable (fun x => (XX σ θ '' Dm).indicator f x ^ 2) volume
    · simp only [s]; /-> ⊢ Integrable (fun x => (XX σ θ '' Dm).indicator (fun y => f y ^ 2) x) volume -/ exact (integrable_indicator_iff mi).2 ((XX_cv hσ θ _).1.2 I)
    --> ⊢ ∫ (y : Space), (XX σ θ '' Dm).indicator f y ^ 2 ≤ ∫ (p : (ℝ × ℝ) × ℝ), χ k p ^ 2 * C.st hw p.1 ∂C.m3
    · simp only [s]; rw [integral_indicator mi,(XX_cv hσ θ _).2]; /-> ⊢ ∫ (p : P3) in Dm, 0.637 * wp p * Jp p * f (XX σ θ p) ^ 2 ≤ ∫ (p : (ℝ × ℝ) × ℝ), χ k p ^ 2 * C.st hw p.1 ∂C.m3 -/ exact I.hi.ale H (B.mono fun _ => (le_abs_self _).trans)
    --> u : Space → ℝ;  cu : Continuous u  ⊢ ∫ (y : Space), (XX σ θ '' Dm).indicator f y * u y = …
    · simp only [←indicator_mul_left]
      --> ⊢ ∫ (y : Space), (XX σ θ '' Dm).indicator (fun j => f j * u j) y = …
      rw [integral_indicator mi,(XX_cv hσ θ _).2,←((C.hi (fun p => χ k p*(g (XX σ θ p)*u (XX σ θ p))) ((l k).mul (.of (by fun_prop)))).mul c).e]
      --> ⊢ ∫ (p : P3) in Dm, 0.637 * wp p * Jp p * (f (XX σ θ p) * u (XX σ θ p)) = ∫ (x : P3) in Dm, c * (wp x * (χ k x * (g (XX σ θ x) * u (XX σ θ x))))
      refine setIntegral_congr_fun Dm_m fun p a => ?_
      --> p : P3;  a : p ∈ Dm
      --> ⊢ 0.637 * wp p * Jp p * (f (XX σ θ p) * u (XX σ θ p)) = c * (wp p * (χ k p * (g (XX σ θ p) * u (XX σ θ p))))
      obtain ⟨a1,-,-,-,a2⟩ := Dm_p a
      --> a1 : 0 < wp p;  a2 : 0 < Jp p
      simp only [e p a,c2]; /-> ⊢ c ^ 2 * wp p * Jp p * (χ k p * g (XX σ θ p) / (c * Jp p) * u (XX σ θ p)) = … -/ field_simp
  choose φ p1 p2 p3 using E
  --> φ : ι → Space → ℝ;  p1 : ∀ (k : ι), Measurable (φ k) ∧ MemLp (φ k) 2 volume
  --> p2 : ∀ (k : ι), ∫ (y : Space), φ k y ^ 2 ≤ ∫ (p : (ℝ × ℝ) × ℝ), χ k p ^ 2 * C.st hw p.1 ∂C.m3
  --> p3 : ∀ (k : ι) (u : Space → ℝ), Continuous u → ∫ (y : Space), φ k y * u y = c * ∫ (p : (ℝ × ℝ) × ℝ), χ k p * (g (XX σ θ p) * u (XX σ θ p)) ∂C.m3
  refine ⟨ι,I,φ,p1,(Finset.sum_le_sum fun k _ => p2 k).trans t,fun u S => ?_⟩
  --> u : Space → ℝ;  S : Sm u  ⊢ 0 ≤ … u + ∑ k, (∫ (y : Space), φ k y * u y) ^ 2
  have T := S.mul dg
  --> T : Sm fun x => g x * u x
  simp only [fun k => p3 k u S.c,mul_pow c,←Finset.mul_sum,←c2]
  --> ⊢ 0 ≤ (∫ (y : Space), …) + 0.637 * ∑ i, (∫ (p : (ℝ × ℝ) × ℝ), χ i p * (g (XX σ θ p) * u (XX σ θ p)) ∂C.m3) ^ 2
  obtain ⟨w,hw⟩ : ∃ w : Space → ℝ, ∀ y, g y*u y=w y := ⟨_,fun _ => rfl⟩
  simp only [hw] at T ⊢
  --> T : Sm fun x => w x
  --> ⊢ 0 ≤ (∫ (y : Space), (∑ x, pd (fun y => w y) x y ^ 2) / 2 + W y * w y ^ 2) + 0.637 * ∑ x, (∫ (p : (ℝ × ℝ) × ℝ), χ x p * w (XX σ θ p) ∂C.m3) ^ 2
  have lw : LB fun p => w (XX σ θ p) := .of (T.c.comp (XX_c σ θ))
  have ld := WD_lb σ θ T.d
  --> ld : ∀ (j : Fin 3), LB (WD σ θ (fun x => w x) j)
  have M := m _ _ _ _ lw (ld 1) (ld 2) (ld 0) (fun x s t => WD_d σ θ T.d 1 ![x,s,t]) (fun x s t => WD_d σ θ T.d 2 ![x,s,t]) (fun p x => WD_d σ θ T.d 0 ![x,p.1,p.2]) fun p => by simp [XX,cos_add,sin_add]
  --> M : 0 ≤ ∫ (p : (ℝ × ℝ) × ℝ), WD σ θ (fun x => w x) 1 p ^ 2 + WD σ θ (fun x => w x) 2 p ^ 2 + (C.st Cc p.1 * WD σ θ (fun x => w x) 0 p ^ 2 + (C.st V p.1 + C.st δ p.1 * (1 + cos p.2)) * w (XX σ θ p) ^ 2) ∂C.m3 + ∑ k, (∫ (p : (ℝ × ℝ) × ℝ), χ k p * w (XX σ θ p) ∂C.m3) ^ 2
  have J : Integrable fun y => (∑ k, pd w k y^2)/2+W y*w y^2 := T.ip.add (T.i2 lW)
  have N := ((C.hi (fun p => WD σ θ w 1 p^2+WD σ θ w 2 p^2+(C.st Cc p.1*WD σ θ w 0 p^2+(C.st V p.1+C.st δ p.1*(1+cos p.2))*w (XX σ θ p)^2)) ((((ld 1).pow 2).add ((ld 2).pow 2)).add (.add (.mul (by fun_prop) ((ld 0).pow 2)) (.mul (by fun_prop) (lw.pow 2))))).mul 0.637).ale (Integrable.hi ((XX_cv hσ θ _).1.1 J.integrableOn)) (ae_restrict_of_forall_mem Dm_m fun p a => by
    --> p : P3;  a : p ∈ Dm
    --> ⊢ 0.637 * (wp p * (WD σ θ w 1 p ^ 2 + WD σ θ w 2 p ^ 2 + (C.st Cc p.1 * WD σ θ w 0 p ^ 2 + (C.st V p.1 + C.st δ p.1 * (1 + cos p.2)) * w (XX σ θ p) ^ 2))) ≤ 0.637 * wp p * Jp p * ((∑ k, pd w k (XX σ θ p) ^ 2) / 2 + W (XX σ θ p) * w (XX σ θ p) ^ 2)
    obtain ⟨k1,-,k2⟩ := K p a
    --> k1 : Cc (C.ix p.1.1) (C.iy p.1.2) * rho (XX σ θ p) ^ 2 ≤ JJ (cosh p.1.1) (-cos p.1.2) / 2
    --> k2 : ∀ (c : (fun x => ℝ) 0), -1 ≤ c → (XX σ θ p).ofLp 0 * cos θ + (XX σ θ p).ofLp 1 * sin θ = rho (XX σ θ p) * c → V (C.ix p.1.1) (C.iy p.1.2) + δ (C.ix p.1.1) (C.iy p.1.2) * (1 + c) ≤ JJ (cosh p.1.1) (-cos p.1.2) * W (XX σ θ p)
    rw [XXr σ θ a] at k1 k2
    --> k1 : Cc (C.ix p.1.1) (C.iy p.1.2) * (1.274 * wp p) ^ 2 ≤ JJ (cosh p.1.1) (-cos p.1.2) / 2
    --> k2 : ∀ (c : (fun x => ℝ) 0), -1 ≤ c → … = 1.274 * wp p * c → …
    have := mul_le_mul_of_nonneg_left (add_le_add (WD_le hσ θ w p k1) (mul_le_mul_of_nonneg_right (k2 _ (neg_one_le_cos _) (XXc σ θ p)) (sq_nonneg (w (XX σ θ p))))) (Dm_p a).1.le
    --> this : wp p * (WD σ θ w 1 p ^ 2 + WD σ θ w 2 p ^ 2 + Cc (C.ix p.1.1) (C.iy p.1.2) * WD σ θ w 0 p ^ 2 + (V (C.ix p.1.1) (C.iy p.1.2) + δ (C.ix p.1.1) (C.iy p.1.2) * (1 + cos p.2)) * w (XX σ θ p) ^ 2) ≤ wp p * (Jp p * ((∑ k, pd w k (XX σ θ p) ^ 2) / 2) + JJ (cosh p.1.1) (-cos p.1.2) * W (XX σ θ p) * w (XX σ θ p) ^ 2)
    simp only [Cx.st,Jp] at this ⊢; /-> this : … ≤ wp p * (JJ (cosh p.1.1) (-cos p.1.2) * ((∑ k, pd w k (XX σ θ p) ^ 2) / 2) + …)  ⊢ 0.637 * (wp p * (WD σ θ w 1 p ^ 2 + WD σ θ w 2 p ^ 2 + (Cc (C.ix p.1.1) (C.iy p.1.2) * WD σ θ w 0 p ^ 2 + (V (C.ix p.1.1) (C.iy p.1.2) + δ (C.ix p.1.1) (C.iy p.1.2) * (1 + cos p.2)) * w (XX σ θ p) ^ 2))) ≤ 0.637 * wp p * JJ (cosh p.1.1) (-cos p.1.2) * … -/ linarith only [this])
  --> N : 0.637 * ∫ (p : (ℝ × ℝ) × ℝ), WD σ θ w 1 p ^ 2 + WD σ θ w 2 p ^ 2 + (C.st Cc p.1 * WD σ θ w 0 p ^ 2 + (C.st V p.1 + C.st δ p.1 * (1 + cos p.2)) * w (XX σ θ p) ^ 2) ∂C.m3 ≤ ∫ (x : P3) in Dm, 0.637 * wp x * Jp x * ((∑ k, pd w k (XX σ θ x) ^ 2) / 2 + W (XX σ θ x) * w (XX σ θ x) ^ 2)
  rw [←(XX_cv hσ θ fun y => (∑ k, pd w k y^2)/2+W y*w y^2).2] at N
  --> N : … ≤ ∫ (y : Space) in XX σ θ '' Dm, (∑ k, pd w k y ^ 2) / 2 + W y * w y ^ 2
  have O : 0 ≤ ∫ y in (XX σ θ '' Dm)ᶜ, (∑ k, pd w k y^2)/2+W y*w y^2 := by
    refine setIntegral_nonneg_ae mi.compl ?_
    --> ⊢ ∀ᵐ (x : Space), x ∈ (XX σ θ '' Dm)ᶜ → 0 ≤ (∑ k, pd w k x ^ 2) / 2 + W x * w x ^ 2
    filter_upwards [(PiLp.volume_preserving_ofLp (Fin 3)).quasiMeasurePreserving.ae (Measure.ae_eval_ne (fun _ => volume) 0 (0:ℝ))] with y a b
    --> y : Space;  a : y.ofLp 0 ≠ 0;  b : y ∈ (XX σ θ '' Dm)ᶜ  ⊢ 0 ≤ (∑ k, pd w k y ^ 2) / 2 + W y * w y ^ 2
    have := out y (not_lt.1 fun k => b (XX_surj hσ θ y a k)); /-> this : 0 ≤ W y -/ positivity
  linarith only [M,N,O,integral_add_compl mi J]
end
end
section
open MeasureTheory Real Set Filter Topology
open scoped ContDiff
noncomputable section
open Numerics hiding erf
def cen (p : ℕ) : Space := WithLp.toLp 2 fun k => gc p k
def orb (c : ℕ → ℝ) (y : Space) := ∑ p ∈ Finset.range nP, c p*Gs (gw p) (cen p) y
def ipr (c d : ℕ → ℝ) := ∑ r ∈ Finset.range nP, ∑ s ∈ Finset.range nP, c r*d s*ov r s
lemma dd_eq (p q) : ‖cen p-cen q‖^2=dd p q := by rw [nsq,dd,Finset.sum_range]; /-> ⊢ ∑ k, (cen p - cen q).ofLp k ^ 2 = ∑ i, (gc p ↑i - gc q ↑i) ^ 2 -/ rfl
lemma mid_pc (p q k) : mid (gw p) (gw q) (cen p) (cen q) k=pc p q k := mid_ap ..
lemma DD_sum {ι : Type} (S : Finset ι) (c d w : ι → ℝ) (e : ι → Space) (h : ∀ i ∈ S, 0<w i) : DD (fun y => ∑ i ∈ S, c i*Gs (w i) (e i) y) (fun y => ∑ i ∈ S, d i*Gs (w i) (e i) y) = ∑ i ∈ S, ∑ j ∈ S, c i*d j*Ke (w i+w j) (‖e i-e j‖^2) := by
  have A (x) := (HI.sum S fun i k => (HI.mk ((Gs_BI (h i k) (e i)).coul.choose_spec x).1 (Gs_coul (h i k) x (e i))).mul (d i)).cg (g:=fun y => (∑ i ∈ S, d i*Gs (w i) (e i) y)*(1/‖y-x‖)) (fun y => by simp only [Finset.sum_mul,mul_assoc]) rfl
  --> A : ∀ (x : Space), HI volume (fun y => (∑ i ∈ S, d i * Gs (w i) (e i) y) * (1 / ‖y - x‖)) (∑ i ∈ S, d i * Ke (w i) (‖e i - x‖ ^ 2))
  refine ((HI.sum S fun i a => HI.sum S fun j b => (Gs_Ke (h j b) (h i a) (e j) (e i)).mul (c i*d j)).cg (fun y => ?_) rfl).e
  --> y : Space
  --> ⊢ ∑ i ∈ S, ∑ i_1 ∈ S, c i * d i_1 * (Gs (w i) (e i) y * Ke (w i_1) (‖y - e i_1‖ ^ 2)) = … y * ∫ (y_1 : Space), (fun y => ∑ i ∈ S, d i * Gs (w i) (e i) y) y_1 * (1 / ‖y_1 - y‖)
  rw [(A y).e,Finset.sum_mul_sum]; congr! 2; rw [norm_sub_rev y]; /-> x✝¹ : ι;  a✝¹ : x✝¹ ∈ S;  x✝ : ι;  a✝ : x✝ ∈ S  ⊢ c x✝¹ * d x✝ * (Gs (w x✝¹) (e x✝¹) y * Ke (w x✝) (‖e x✝ - y‖ ^ 2)) = c x✝¹ * Gs (w x✝¹) (e x✝¹) y * (d x✝ * Ke (w x✝) (‖e x✝ - y‖ ^ 2)) -/ ring
lemma trial (h : ∀ p<nP, 0<gw p) (hn : ∀ a<10, 0<nr a) {E} (G : GS (fun i : Fin 10 => i.val/5) E) : E ≤ EU := by
  replace h (p) (k : p ∈ Finset.range nP) := h p (Finset.mem_range.1 k)
  --> h : ∀ p ∈ Finset.range nP, 0 < gw p
  have B (c) : BI (orb c) := BI.sum fun p k => (Gs_BI (h p k) _).cmul _
  have D (c k) : pd (orb c) k = fun y : Space => ∑ p ∈ Finset.range nP, c p*(-2/gw p*((y k-cen p k)*Gs (gw p) (cen p) y)) := funext fun y => (HD.sum fun p => ((HD.const (c p)).mul (Gs_d _ _ y k)).cg (by ring)).eq
  let S := Finset.range nP ×ˢ Finset.range nP
  let e (i : ℕ × ℕ) := mid (gw i.1) (gw i.2) (cen i.1) (cen i.2)
  have W (i) (k : i ∈ S) : 0<pw i.1 i.2 := by have := h _ (Finset.mem_product.1 k).1; have := h _ (Finset.mem_product.1 k).2; unfold pw; /-> this✝ : 0 < gw i.1;  this : 0 < gw i.2  ⊢ 0 < gw i.1 * gw i.2 / (gw i.1 + gw i.2) -/ positivity
  have M (c d y) : orb c y*orb d y = ∑ i ∈ S, c i.1*d i.2*ov i.1 i.2*Gs (pw i.1 i.2) (e i) y := by
    rw [orb,orb,Finset.sum_mul_sum,Finset.sum_product]; refine Finset.sum_congr rfl fun p a => Finset.sum_congr rfl fun q b => ?_
    --> p : ℕ;  a : p ∈ Finset.range nP;  q : ℕ;  b : q ∈ Finset.range nP
    --> ⊢ c p * Gs (gw p) (cen p) y * (d q * Gs (gw q) (cen q) y) = c (p, q).1 * d (p, q).2 * ov (p, q).1 (p, q).2 * Gs (pw (p, q).1 (p, q).2) (e (p, q)) y
    rw [mul_mul_mul_comm,Gs_mul (h p a) (h q b),dd_eq,←mul_assoc]; /-> ⊢ c p * d q * gs (gw p + gw q) (dd p q) * Gs (gw p * gw q / (gw p + gw q)) (mid (gw p) (gw q) (cen p) (cen q)) y = … -/ rfl
  have O (c d) : ∫ y, orb c y*orb d y=ipr c d := by
    simp only [M]; rw [(HI.sum S fun i k => (HI.mk (Gs_int (W i k) (e i)) (Gs_one (W i k) _)).mul _).e,Finset.sum_product]; /-> ⊢ ∑ x ∈ Finset.range nP, ∑ y ∈ Finset.range nP, c (x, y).1 * d (x, y).2 * ov (x, y).1 (x, y).2 * 1 = ipr c d -/ simp only [mul_one,ipr]
  have sy (c d) : ipr c d=ipr d c := by simp only [←O,mul_comm]
  have or (a) : a<10 → ∀ b<a, b/5=a/5 → ipr (co b) (co a)=0 := by
    induction a using Nat.strong_induction_on with | _ a ih =>
    --> ih : ∀ m < a, m < 10 → ∀ b < m, b / 5 = m / 5 → ipr (co b) (co m) = 0
    intro l b k s
    --> l : a < 10;  b : ℕ;  k : b < a;  s : b / 5 = a / 5
    have : ipr (co b) (co a)=ipr (co b) (raw a)-∑ c ∈ Finset.range a, (if c/5=a/5 then ipr (co c) (raw a)/nr c else 0)*ipr (co b) (co c) := by
      have this (p) : co a p=raw a p-∑ c ∈ Finset.range a, (if c/5=a/5 then ipr (co c) (raw a)/nr c else 0)*co c p := by rw [co]; /-> ⊢ raw a p - ∑ b ∈ Finset.range a, (if b / 5 = a / 5 then (∑ r ∈ Finset.range nP, ∑ s ∈ Finset.range nP, co b r * raw a s * ov r s) / ∑ r ∈ Finset.range nP, ∑ s ∈ Finset.range nP, co b r * co b s * ov r s else 0) * co b p = … -/ rfl
      have lin (t : ℕ → ℝ) : ipr (co b) (fun p => raw a p-∑ c ∈ Finset.range a, t c*co c p)=ipr (co b) (raw a)-∑ c ∈ Finset.range a, t c*ipr (co b) (co c) := by
        simp only [ipr,mul_sub,sub_mul,Finset.sum_sub_distrib,Finset.mul_sum,Finset.sum_mul]; rw [Finset.sum_comm_cycle]; congr! 4; /-> a✝² : x✝² ∈ Finset.range a;  a✝¹ : x✝¹ ∈ Finset.range nP;  a✝ : x✝ ∈ Finset.range nP  ⊢ co b x✝¹ * (t x✝² * co x✝² x✝) * ov x✝¹ x✝ = t x✝² * (co b x✝¹ * co x✝² x✝ * ov x✝¹ x✝) -/ ring
      rw [←lin,funext this]
    rw [this,Finset.sum_eq_single_of_mem b (Finset.mem_range.2 k),if_pos s]
    --> ⊢ ipr (co b) (raw a) - ipr (co b) (raw a) / nr b * ipr (co b) (co b) = 0
    · exact sub_eq_zero.2 (div_mul_cancel₀ _ (hn b (by omega)).ne').symm
    --> ⊢ ∀ b_1 ∈ Finset.range a, b_1 ≠ b → (if b_1 / 5 = a / 5 then ipr (co b_1) (raw a) / nr b_1 else 0) * ipr (co b) (co b_1) = 0
    intro c m n; rw [Finset.mem_range] at m; split_ifs with t
    --> c : ℕ;  m : c < a;  n : c ≠ b;  t : c / 5 = a / 5
    --> ⊢ ipr (co c) (raw a) / nr c * ipr (co b) (co c) = 0
    · rcases n.lt_or_gt with u|u
      --> u : c < b
      · rw [sy (co b),ih b k (by omega) c u (by omega),mul_zero]
      --> u : b < c
      · rw [ih c m (by omega) b u (by omega),mul_zero]
    --> c : ℕ;  m : c < a;  n : c ≠ b;  t : ¬c / 5 = a / 5  ⊢ 0 * ipr (co b) (co c) = 0
    · simp
  have sc (a b) : ipr (cn a) (cn b)=ipr (co a) (co b)/(√(nr a)*√(nr b)) := by simp only [ipr,cn,Finset.sum_div]; congr! 2; /-> a✝¹ : x✝¹ ∈ Finset.range nP;  a✝ : x✝ ∈ Finset.range nP  ⊢ co a x✝¹ / √(nr a) * (co b x✝ / √(nr b)) * ov x✝¹ x✝ = co a x✝¹ * co b x✝ * ov x✝¹ x✝ / (√(nr a) * √(nr b)) -/ ring
  have T (a b c d) : DD (fun y => orb (cn a) y*orb (cn b) y) (fun y => orb (cn c) y*orb (cn d) y)=two a b c d := by
    simp only [M]; rw [DD_sum S _ _ _ _ W,two,←Finset.sum_product' (Finset.range nP)]; refine Finset.sum_congr rfl fun i k => ?_
    --> i : ℕ × ℕ;  k : i ∈ Finset.range nP ×ˢ Finset.range nP
    --> ⊢ ∑ j ∈ S, cn a i.1 * cn b i.2 * ov i.1 i.2 * (cn c j.1 * cn d j.2 * ov j.1 j.2) * Ke (pw i.1 i.2 + pw j.1 j.2) (‖e i - e j‖ ^ 2) = cn a i.1 * cn b i.2 * ∑ r ∈ Finset.range nP, ∑ s ∈ Finset.range nP, cn c r * cn d s * eri i.1 i.2 r s
    rw [←Finset.sum_product',Finset.mul_sum]; refine Finset.sum_congr rfl fun j l => ?_
    --> j : ℕ × ℕ;  l : j ∈ Finset.range nP ×ˢ Finset.range nP
    --> ⊢ … = cn a i.1 * cn b i.2 * (cn c j.1 * cn d j.2 * eri i.1 i.2 j.1 j.2)
    have K (s d) (p : 0<s) : Ke s d=KS s d := by
      unfold KS; split_ifs with t; /-> t : d < 123457e-10  ⊢ Ke s d = KK s d -/ exact Ke_boys p d
      --> t : ¬d < 123457e-10  ⊢ Ke s d = Numerics.erf (√d / √s) / √d
      rw [←Ke_erf s (sqrt_pos.2 (by linarith)),sq_sqrt (by linarith)]
    rw [K _ _ (add_pos (W i k) (W j l)),eri,Finset.sum_range,nsq]; simp only [PiLp.sub_apply,e,mid_pc]; /-> ⊢ … * KS (pw i.1 i.2 + pw j.1 j.2) (∑ x, (pc i.1 i.2 ↑x - pc j.1 j.2 ↑x) ^ 2) = cn a i.1 * cn b i.2 * (cn c j.1 * cn d j.2 * (ov i.1 i.2 * ov j.1 j.2 * KS (pw i.1 i.2 + pw j.1 j.2) (∑ i_1, (pc i.1 i.2 ↑i_1 - pc j.1 j.2 ↑i_1) ^ 2))) -/ ring
  have Ts (a b c d) : two a b c d=two c d a b := by
    simp only [←T,M]; rw [DD_sum S _ _ _ _ W,DD_sum S _ _ _ _ W,Finset.sum_comm]; congr! 2; rw [add_comm,norm_sub_rev]; /-> x✝¹ : ℕ × ℕ;  a✝¹ : x✝¹ ∈ S;  x✝ : ℕ × ℕ;  a✝ : x✝ ∈ S  ⊢ cn a x✝.1 * cn b x✝.2 * ov x✝.1 x✝.2 * (cn c x✝¹.1 * cn d x✝¹.2 * ov x✝¹.1 x✝¹.2) * Ke (pw x✝¹.1 x✝¹.2 + pw x✝.1 x✝.2) (‖e x✝¹ - e x✝‖ ^ 2) = cn c x✝¹.1 * cn d x✝¹.2 * ov x✝¹.1 x✝¹.2 * (cn a x✝.1 * cn b x✝.2 * ov x✝.1 x✝.2) * Ke (pw x✝¹.1 x✝¹.2 + pw x✝.1 x✝.2) (‖e x✝¹ - e x✝‖ ^ 2) -/ ring
  refine (slater G (fun a => orb (cn a)) (fun a => by unfold orb; fun_prop) (fun a => B _) (fun a k => by rw [D]; exact BI.sum fun p l => ((Gs_BI1 (h p l) _ k).cmul _).cmul _) (fun a b s n => ?_) fun a => ?_).trans_eq ?_
  --> a b : Fin (9 + 1);  s : ↑a / 5 = ↑b / 5;  n : a ≠ b
  --> ⊢ ∫ (y : Space), orb (cn ↑a) y * orb (cn ↑b) y = 0
  · rw [O,sc]; rcases n.lt_or_gt with u|u
    --> u : a < b  ⊢ ipr (co ↑a) (co ↑b) / (√(nr ↑a) * √(nr ↑b)) = 0
    · rw [or b b.2 a u s,zero_div]
    --> u : b < a  ⊢ ipr (co ↑a) (co ↑b) / (√(nr ↑a) * √(nr ↑b)) = 0
    · rw [sy,or a a.2 b u s.symm,zero_div]
  --> a : Fin (9 + 1)  ⊢ ∫ (y : Space), orb (cn ↑a) y * orb (cn ↑a) y = 1
  · rw [O,sc,mul_self_sqrt (hn a a.2).le]; /-> ⊢ ipr (co ↑a) (co ↑a) / nr ↑a = 1 -/ exact div_self (hn a a.2).ne'
  --> ⊢ ∑ a, ((∫ (y : Space), ∑ k, pd (orb (cn ↑a)) k y * pd (orb (cn ↑a)) k y) / 2 + ∫ (y : Space), orb (cn ↑a) y * orb (cn ↑a) y * vv y) + 1 / 2 * ∑ a, ∑ b, ((DD (fun y => orb (cn ↑a) y * orb (cn ↑a) y) fun y => orb (cn ↑b) y * orb (cn ↑b) y) - if ↑a / 5 = ↑b / 5 then DD (fun y => orb (cn ↑a) y * orb (cn ↑b) y) fun y => orb (cn ↑b) y * orb (cn ↑a) y else 0) = EU
  rw [EU,Finset.sum_range (n:=10),Finset.sum_range (n:=10)]; refine congrArg₂ _ (Finset.sum_congr rfl fun a _ => ?_) ?_
  --> a : Fin (9 + 1);  x✝ : a ∈ Finset.univ
  --> ⊢ … + … = ∑ p ∈ Finset.range nP, ∑ q ∈ Finset.range nP, cn (↑a) p * cn (↑a) q * hc p q
  · have K := (HI.sum _ fun p k => HI.sum _ fun q l => (Gs_kin (h p k) (h q l) (cen p) (cen q)).mul (cn a p*cn a q)).cg (g:=fun y => ∑ k, pd (orb (cn a)) k y*pd (orb (cn a)) k y) (fun y => by
      --> y : Space
      --> ⊢ ∑ i ∈ Finset.range nP, ∑ i_1 ∈ Finset.range nP, cn (↑a) i * cn (↑a) i_1 * ∑ k, -2 / gw i * ((y.ofLp k - (cen i).ofLp k) * Gs (gw i) (cen i) y) * (-2 / gw i_1 * ((y.ofLp k - (cen i_1).ofLp k) * Gs (gw i_1) (cen i_1) y)) = …
      simp only [D,Finset.sum_mul_sum]; simp only [Finset.mul_sum]; rw [Finset.sum_comm_cycle]; congr! 3; ring) rfl
    --> K : HI volume (fun y => ∑ k, pd (orb (cn ↑a)) k y * pd (orb (cn ↑a)) k y) (∑ i ∈ Finset.range nP, ∑ i_1 ∈ Finset.range nP, cn (↑a) i * cn (↑a) i_1 * (2 * (gs (gw i + gw i_1) (‖cen i - cen i_1‖ ^ 2) * (3 / (gw i + gw i_1) - 2 * ‖cen i - cen i_1‖ ^ 2 / (gw i + gw i_1) ^ 2))))
    have A (i k x) := HI.mk ((Gs_BI (W i k) (e i)).coul.choose_spec x).1 (Gs_coul (W i k) x (e i))
    --> A : ∀ i ∈ S, ∀ (x : Space), HI volume (fun y => Gs (pw i.1 i.2) (e i) y * (1 / ‖y - x‖)) (Ke (pw i.1 i.2) (‖e i - x‖ ^ 2))
    have V := (HI.sum S fun i k => ((A i k (ax (-1.274))).add (A i k (ax 1.274))).mul (-6*cn a i.1*cn a i.2*ov i.1 i.2)).cg (g:=fun y => orb (cn a) y*orb (cn a) y*vv y) (fun y => by rw [M,Finset.sum_mul,vv]; congr! 1; ring) rfl
    --> V : HI volume (fun y => orb (cn ↑a) y * orb (cn ↑a) y * vv y) (∑ i ∈ S, -6 * cn (↑a) i.1 * cn (↑a) i.2 * ov i.1 i.2 * (Ke (pw i.1 i.2) (‖e i - ax (-1.274)‖ ^ 2) + Ke (pw i.1 i.2) (‖e i - ax 1.274‖ ^ 2)))
    rw [K.e,V.e,Finset.sum_product]; simp only [Finset.sum_div,←Finset.sum_add_distrib]
    --> ⊢ ∑ x ∈ Finset.range nP, ∑ x_1 ∈ Finset.range nP, (cn (↑a) x * cn (↑a) x_1 * (2 * (gs (gw x + gw x_1) (‖cen x - cen x_1‖ ^ 2) * (3 / (gw x + gw x_1) - 2 * ‖cen x - cen x_1‖ ^ 2 / (gw x + gw x_1) ^ 2))) / 2 + -6 * cn (↑a) x * cn (↑a) x_1 * ov x x_1 * (Ke (pw x x_1) (‖e (x, x_1) - ax (-1.274)‖ ^ 2) + Ke (pw x x_1) (‖e (x, x_1) - ax 1.274‖ ^ 2))) = …
    refine Finset.sum_congr rfl fun p k => Finset.sum_congr rfl fun q l => ?_
    --> p : ℕ;  k : p ∈ Finset.range nP;  q : ℕ;  l : q ∈ Finset.range nP
    --> ⊢ cn (↑a) p * cn (↑a) q * (2 * (gs (gw p + gw q) (‖cen p - cen q‖ ^ 2) * (3 / (gw p + gw q) - 2 * ‖cen p - cen q‖ ^ 2 / (gw p + gw q) ^ 2))) / 2 + -6 * cn (↑a) p * cn (↑a) q * ov p q * (Ke (pw p q) (‖e (p, q) - ax (-1.274)‖ ^ 2) + Ke (pw p q) (‖e (p, q) - ax 1.274‖ ^ 2)) = cn (↑a) p * cn (↑a) q * hc p q
    have this (z) : att p q z=ov p q*Ke (pw p q) (‖e (p,q)-ax z‖^2) := by rw [Ke_boys (W (p,q) (Finset.mk_mem_product k l)),nsq]; /-> ⊢ att p q z = ov p q * (2 / √(π * pw (p, q).1 (p, q).2) * boys 0 ((∑ k, (e (p, q) - ax z).ofLp k ^ 2) / pw (p, q).1 (p, q).2)) -/ simp [att,KK,Fin.sum_univ_three,e,mid_pc,ax]
    rw [hc,this,this,dd_eq,show gs (gw p+gw q) (dd p q)=ov p q from rfl]; /-> ⊢ cn (↑a) p * cn (↑a) q * (2 * (ov p q * (3 / (gw p + gw q) - 2 * dd p q / (gw p + gw q) ^ 2))) / 2 + … = cn (↑a) p * cn (↑a) q * (ov p q * (3 / (gw p + gw q) - 2 * dd p q / (gw p + gw q) ^ 2) - 6 * (ov p q * Ke (pw p q) (‖e (p, q) - ax (-1.274)‖ ^ 2)) - 6 * (ov p q * Ke (pw p q) (‖e (p, q) - ax 1.274‖ ^ 2))) -/ ring
  --> ⊢ … = ∑ i, ∑ b ∈ Finset.range 10, if b < ↑i then two (↑i) (↑i) b b - if ↑i / 5 = b / 5 then two (↑i) b b ↑i else 0 else 0
  · simp only [T]; rw [sum_sym _ fun a b => by rw [Ts a a,Ts a b b a]; /-> a b : Fin (9 + 1)  ⊢ (two ↑b ↑b ↑a ↑a - if ↑a / 5 = ↑b / 5 then two ↑b ↑a ↑a ↑b else 0) = two ↑b ↑b ↑a ↑a - if ↑b / 5 = ↑a / 5 then two ↑b ↑a ↑a ↑b else 0 -/ simp only [eq_comm]]
    --> ⊢ 1 / 2 * (2 * ∑ i, ∑ j < i, (two ↑i ↑i ↑j ↑j - if ↑i / 5 = ↑j / 5 then two ↑i ↑j ↑j ↑i else 0) + ∑ i, (two ↑i ↑i ↑i ↑i - if ↑i / 5 = ↑i / 5 then two ↑i ↑i ↑i ↑i else 0)) = …
    simp only [if_true,sub_self,Finset.sum_const_zero,←Finset.filter_gt_eq_Iio,Finset.sum_filter,Finset.sum_range,Fin.val_fin_lt]; /-> ⊢ 1 / 2 * ((2 * ∑ x, ∑ a, if a < x then two ↑x ↑x ↑a ↑a - if ↑x / 5 = ↑a / 5 then two ↑x ↑a ↑a ↑x else 0 else 0) + 0) = ∑ x, ∑ x_1, if x_1 < x then two ↑x ↑x ↑x_1 ↑x_1 - if ↑x / 5 = ↑x_1 / 5 then two ↑x ↑x_1 ↑x_1 ↑x else 0 else 0 -/ ring
end
end
section
open MeasureTheory Real Set Filter Topology
open scoped ContDiff
noncomputable section
abbrev sp (i : Fin 10) : ℕ := i.val/5
lemma sp2 (i) : sp i<2 := by unfold sp; /-> ⊢ ↑i / 5 < 2 -/ omega
abbrev mol := molecule 10 5 nuclei
lemma pa (ψ) : Pauli 5 ψ ↔ Anti sp ψ := by
  have this (i j : Fin 10) : (i.val<5 ↔ j.val<5) ↔ sp i=sp j := by unfold sp; /-> ⊢ (↑i < 5 ↔ ↑j < 5) ↔ ↑i / 5 = ↑j / 5 -/ omega
  simp only [Pauli,Anti,this]
lemma st_iff (ψ) : mol.IsState ψ ↔ Sm ψ ∧ Anti sp ψ ∧ ∫ x, ψ x^2=1 := ⟨fun h => ⟨⟨h.1,h.2.1⟩,(pa _).1 h.2.2.1,h.2.2.2⟩,fun h => ⟨h.1.1,h.1.2,(pa _).2 h.2.1,h.2.2⟩⟩
lemma en_eq {ψ} (h : mol.IsState ψ) (E) : QQ E ψ=mol.energy ψ-nuclearRepulsion nuclei-E := by
  obtain ⟨S,-,N⟩ := (st_iff _).1 h
  --> S : Sm ψ;  N : ∫ (x : Fin 10 → Space), ψ x ^ 2 = 1
  have c (x : Cf 10) : coulomb nuclei x=Cl x := by
    rw [Cl_eq,←Finset.sum_add_distrib]; refine Finset.sum_congr rfl fun i _ => ?_
    --> i : Fin 10;  x✝ : i ∈ Finset.univ
    --> ⊢ ∑ j < i, 1 / ‖x i - x j‖ - (List.map (fun n => n.1 / ‖x i - n.2‖) nuclei).sum = vv (x i) + ∑ j < i, 1 / ‖x i - x j‖
    simp only [nuclei,vv,ax,List.map,List.sum_cons,List.sum_nil]; /-> ⊢ ∑ j < i, 1 / ‖x i - x j‖ - (6 / ‖x i - !₂[0, 0, -1.274]‖ + (6 / ‖x i - !₂[0, 0, 1.274]‖ + 0)) = -6 * (1 / ‖x i - !₂[0, 0, -1.274]‖ + 1 / ‖x i - !₂[0, 0, 1.274]‖) + ∑ j < i, 1 / ‖x i - x j‖ -/ ring
  have : mol.energy ψ=QQ (-nuclearRepulsion nuclei) ψ := by simp only [Particles.energy,mol,molecule,kinetic,QQ,en,kin,dp,c,mul_one,Finset.sum_div,sub_neg_eq_add]
  rw [this,S.qs E,S.qs (-_),N]; /-> ⊢ QQ 0 ψ - E * 1 = QQ 0 ψ - -nuclearRepulsion nuclei * 1 - nuclearRepulsion nuclei - E -/ ring
def E0 := mol.groundEnergy-nuclearRepulsion nuclei
lemma gs_of {E} (h : ∀ ψ, mol.IsState ψ → 0 ≤ QQ E ψ) : GS sp E := by
  intro ψ S A
  --> ψ : Cf 10 → ℝ;  S : Sm ψ;  A : Anti sp ψ  ⊢ 0 ≤ QQ E ψ
  by_cases z : ∀ x, ψ x=0
  --> z : ∀ (x : Cf 10), ψ x = 0
  · rw [funext z]; /-> ⊢ 0 ≤ QQ E fun x => 0 -/ simp [QQ,en,kin,dp]
  --> z : ¬∀ (x : Cf 10), ψ x = 0
  obtain ⟨x,z⟩ := not_forall.1 z
  --> x : Cf 10;  z : ¬ψ x = 0
  have p : 0<∫ x, ψ x^2 := integral_pos_of_integrable_nonneg_nonzero (x:=x) (S.c.pow 2) S.i0 (fun _ => sq_nonneg _) (pow_ne_zero _ z)
  obtain ⟨c,e⟩ : ∃ c : ℝ, c^2=(∫ x, ψ x^2)⁻¹ := ⟨_,sq_sqrt (by positivity)⟩
  have := h (fun x => c*ψ x) ((st_iff _).2 ⟨S.mul contDiff_const,fun i j a b x => by simp [A i j a b],by simp only [mul_pow,integral_const_mul,e,inv_mul_cancel₀ p.ne']⟩)
  --> this : 0 ≤ QQ E fun x => c * ψ x
  refine nonneg_of_mul_nonneg_right (this.trans_eq (((S.q E).mul (c^2)).cg (fun x => ?_) rfl).e) (e ▸ inv_pos.2 p)
  --> z : ¬ψ x✝ = 0;  x : Cf (9 + 1)
  --> ⊢ c ^ 2 * en (fun x => Cl x - E) ψ x = en (fun x => Cl x - E) (fun x => c * ψ x) x
  have D (i k) : dp (fun x => c*ψ x) i k x=c*dp ψ i k x := ((HD.const c).mul (HD.of S.d _ _)).eq.trans (by simp [dp])
  simp only [en,kin,D,mul_pow,←Finset.mul_sum,mul_div_assoc]; /-> ⊢ c ^ 2 * (∑ i, (∑ k, dp ψ i k x ^ 2) / 2 + (Cl x - E) * ψ x ^ 2) = c ^ 2 * ∑ i, (∑ i_1, dp ψ i i_1 x ^ 2) / 2 + (Cl x - E) * (c ^ 2 * ψ x ^ 2) -/ ring
lemma lift0 {n s} {ψ : Cf (n+1) → ℝ} (h : Sm ψ) (A : Anti s ψ) (hs : ∀ i, s i<2) {W : Space → ℝ} {V tr} (L : Low (fun u => ∫ y, (∑ k, pd u k y^2)/2+W y*u y^2) tr) (l : LI W) (m : LI V) (e : ∀ x : Cf (n+1), Function.Injective x → ∑ i, W (x i)+2*tr ≤ V x) : 0 ≤ ∫ x, en V ψ x := by
  obtain ⟨a,b,c⟩ := lift h A hs (fun y u p => (∑ k, p k^2)/2+W y*u^2) L fun i => (h.ik i).add (h.i2 (li_ev l i))
  --> a : ℝ;  b : HI volume (fun x => ∑ i, ((∑ k, (fun k => dp ψ i k x) k ^ 2) / 2 + W (x i) * ψ x ^ 2)) a
  --> c : 0 ≤ a + 2 * tr * ∫ (x : Cf (n + 1)), ψ x ^ 2
  refine c.trans ((b.add (h.i0.hi.mul _)).ale (h.ie m).hi (ae_inj.mono fun x k => ?_))
  --> x : Cf (n + 1);  k : Function.Injective x
  --> ⊢ ∑ i, ((∑ k, (fun k => dp ψ i k x) k ^ 2) / 2 + W (x i) * ψ x ^ 2) + 2 * tr * ψ x ^ 2 ≤ en V ψ x
  simp only [en,kin,Finset.sum_add_distrib,←Finset.sum_mul]; /-> ⊢ ∑ x_1, (∑ x_2, dp ψ x_1 x_2 x ^ 2) / 2 + (∑ i, W (x i)) * ψ x ^ 2 + 2 * tr * ψ x ^ 2 ≤ ∑ i, (∑ k, dp ψ i k x ^ 2) / 2 + V x * ψ x ^ 2 -/ linarith [mul_le_mul_of_nonneg_right (e x k) (sq_nonneg (ψ x))]
def Be (x y : Space) : ℝ := 1/max ‖x-y‖ 0.01
@[fun_prop] lemma Be_c : Continuous fun p : Space × Space => Be p.1 p.2 := continuous_const.div (by fun_prop) fun _ => by positivity
def Cnd (o : Space → ℝ) (x : Space) (U : ℝ) := ∀ s : Fin 9 → ℕ, (∀ i, s i<2) → GS s E0 → ∀ Φ, Sm Φ → Anti s Φ → 0 ≤ ∫ z, en (fun z => Cl z-E0+(∑ j, (Be x (z j)-o (z j))-U)) Φ z
def QG (F : Space → ℝ) (ψ : Cf 10 → ℝ) (i : Fin 10) (x : Cf 10) := F (x i)*en (fun x => Cl x-E0) ψ x+ψ x*(∑ k, pd F k (x i)*dp ψ i k x)/2
lemma Sm.ifk {n} {ψ f : Cf n → ℝ} (h : Sm ψ) (c : Continuous f) (i) : Integrable fun x => f x*kin ψ i x := h.int (by have := dp_cont h.d; unfold kin; fun_prop) (by simp+contextual [kin,dp])
lemma Sm.ife {n} {ψ f V : Cf n → ℝ} (h : Sm ψ) (c : Continuous f) (l : LI V) : Integrable fun x => f x*en V ψ x :=
  (((HI.fsum fun i => (h.ifk c i).hi).add (h.i2 (licmul l c)).hi).cg (fun x => by rw [←Finset.mul_sum,en]; ring) rfl).i
lemma Sm.ix {n} {ψ : Cf n → ℝ} {F} (h : Sm ψ) (d : ContDiff ℝ ∞ F) (i) : Integrable fun x => ψ x*(∑ k, pd F k (x i)*dp ψ i k x)/2 := h.int (by have := dp_cont h.d; have := pd_cont d; have := h.c; fun_prop) (by simp+contextual)
lemma near (G : GS sp E0) {F : Space → ℝ} (d : ContDiff ℝ ∞ F) {M t : ℝ} (b : ∀ y, F y ≤ M ∧ ∀ k, pd F k y^2 ≤ M) (t0 : 0<t) (t1 : t*M<1/20) {ψ} (S : Sm ψ) (A : Anti sp ψ) : ∃ a, HI volume (fun x => ∑ i, QG F ψ i x) a ∧ t*a ≤ QQ E0 ψ+15*t^2*M*∫ x, ψ x^2 := by
  have H : HI volume (fun x => ∑ i, QG F ψ i x) _ := HI.fsum fun i => (S.ife (d.continuous.comp (continuous_apply i)) (lisub li_Cl E0)).hi.add (S.ix d i).hi
  --> H : HI volume (fun x => ∑ i, QG F ψ i x) (∑ i, ((∫ (x : Cf 10), (F ∘ fun p => p i) x * en (fun x => Cl x - E0) ψ x) + ∫ (x : Cf 10), (ψ x * ∑ k, pd F k (x i) * dp ψ i k x) / 2))
  refine ⟨_,H,sub_nonneg.1 ?_⟩
  --> ⊢ 0 ≤ (QQ E0 ψ + …) - t * ∑ i, ((∫ (x : Cf 10), (F ∘ fun p => p i) x * en (fun x => Cl x - E0) ψ x) + ∫ (x : Cf 10), (ψ x * ∑ k, pd F k (x i) * dp ψ i k x) / 2)
  let g (x : Cf 10) := 1+ -t*∑ i, F (x i)
  have p (x) : 1/2<g x := by
    have : ∑ i, F (x i) ≤ 10*M := (Finset.sum_le_sum fun i _ => (b _).1).trans (by simp)
    unfold g; /-> ⊢ 1 / 2 < 1 + -t * ∑ i, F (x i) -/ nlinarith
  have n (x) : g x ≠ 0 := by linarith [p x]
  have T := S.mul (ContDiff.sqrt (f:=g) (by unfold g; fun_prop) n)
  --> T : Sm fun x => √(g x) * ψ x
  refine (G _ T fun i j a b x => ?_).trans ((T.q E0).le (((S.q E0).add (S.i0.hi.mul _)).sub (H.mul t)) fun x => ?_)
  --> i j : Fin 10;  a : i ≠ j;  b : sp i = sp j;  x : Fin 10 → Space
  --> ⊢ √(g (x ∘ ⇑(Equiv.swap i j))) * ψ (x ∘ ⇑(Equiv.swap i j)) = -(√(g x) * ψ x)
  · rw [A i j a b,mul_neg]; /-> ⊢ -(√(g (x ∘ ⇑(Equiv.swap i j))) * ψ x) = -(√(g x) * ψ x) -/ simp only [g,Function.comp,Equiv.sum_comp _ fun i => F (x i)]
  --> x : Cf (9 + 1)
  --> ⊢ en (fun x => Cl x - E0) (fun x => √(g x) * ψ x) x ≤ en (fun x => Cl x - E0) ψ x + 15 * t ^ 2 * M * ψ x ^ 2 - t * ∑ i, QG F ψ i x
  have q := p x
  --> q : 1 / 2 < g x
  have s : √(g x)^2=g x := sq_sqrt (by linarith)
  have K (i) : kin (fun x => √(g x)*ψ x) i x ≤ g x*kin ψ i x-t*(ψ x*(∑ k, pd F k (x i)*dp ψ i k x)/2)+1.5*t^2*M*ψ x^2 := by
    have this (k) : dp (fun x => √(g x)*ψ x) i k x^2 ≤ g x*dp ψ i k x^2-t*ψ x*pd F k (x i)*dp ψ i k x+(t*ψ x)^2*M/1 := by
      have D : HD g x _ _ := (HD.const 1).add ((HD.const (-t)).mul (HD.sum fun j => HD.ev d x i j k))
      --> D : HD g x (Pi.single i (ee k)) (0 + (0 * ∑ i, F (x i) + -t * ∑ i_1, if i_1 = i then pd F k (x i) else 0))
      rw [dp,((D.comp (hasDerivAt_sqrt (n x))).mul (HD.of S.d _ _)).eq]
      --> ⊢ (1 / (2 * √(g x)) * (0 + (0 * ∑ i, F (x i) + -t * ∑ i_1, if i_1 = i then pd F k (x i) else 0)) * ψ x + √(g x) * (fderiv ℝ ψ x) (Pi.single i (ee k))) ^ 2 ≤ …
      have : 0<√(g x) := sqrt_pos.2 (by linarith)
      calc _ = √(g x)^2*dp ψ i k x^2-t*ψ x*pd F k (x i)*dp ψ i k x+(t*ψ x)^2*pd F k (x i)^2/(4*√(g x)^2) := by
            simp only [Finset.sum_ite_eq',Finset.mem_univ,if_true,dp]; field_simp; /-> ⊢ ((0 + (0 * ∑ i, F (x i) + -(t * pd F k (x i)))) * ψ x + 2 * √(g x) ^ 2 * (fderiv ℝ ψ x) (Pi.single i (ee k))) ^ 2 * 4 = 2 ^ 2 * (√(g x) ^ 2 * (fderiv ℝ ψ x) (Pi.single i (ee k)) * (√(g x) ^ 2 * (fderiv ℝ ψ x) (Pi.single i (ee k)) - t * pd F k (x i) * ψ x) * 4 + t ^ 2 * pd F k (x i) ^ 2 * ψ x ^ 2) -/ ring
        _ ≤ _ := by rw [s]; have a := (b (x i)).2 k; have := (sq_nonneg _).trans a; gcongr; /-> a : pd F k (x i) ^ 2 ≤ M;  this : 0 ≤ M  ⊢ 1 ≤ 4 * g x -/ linarith
    simp only [kin,Fin.sum_univ_three]; /-> ⊢ (dp (fun x => √(g x) * ψ x) i 0 x ^ 2 + dp (fun x => √(g x) * ψ x) i 1 x ^ 2 + dp (fun x => √(g x) * ψ x) i 2 x ^ 2) / 2 ≤ g x * ((dp ψ i 0 x ^ 2 + dp ψ i 1 x ^ 2 + dp ψ i 2 x ^ 2) / 2) - t * (ψ x * (pd F 0 (x i) * dp ψ i 0 x + pd F 1 (x i) * dp ψ i 1 x + pd F 2 (x i) * dp ψ i 2 x) / 2) + 1.5 * t ^ 2 * M * ψ x ^ 2 -/ linarith only [this 0,this 1,this 2]
  have := Finset.sum_le_sum (s:=.univ) fun i _ => K i
  --> this : ∑ i, kin (fun x => √(g x) * ψ x) i x ≤ ∑ i, (g x * kin ψ i x - t * ((ψ x * ∑ k, pd F k (x i) * dp ψ i k x) / 2) + 1.5 * t ^ 2 * M * ψ x ^ 2)
  simp only [QG,en,mul_pow,s,Finset.sum_add_distrib,Finset.sum_sub_distrib,←Finset.mul_sum,←Finset.sum_mul,Finset.sum_const,Finset.card_fin,nsmul_eq_mul] at this ⊢
  --> this : … ≤ g x * ∑ i, kin ψ i x - t * ∑ i, … / 2 + 1.5 * t ^ 2 * M * (↑10 * ψ x ^ 2)
  --> ⊢ ∑ i, kin (fun x => √(g x) * ψ x) i x + (Cl x - E0) * (g x * ψ x ^ 2) ≤ ∑ i, kin ψ i x + (Cl x - E0) * ψ x ^ 2 + 15 * t ^ 2 * M * ψ x ^ 2 - t * ((∑ i, F (x i)) * (∑ i, kin ψ i x + (Cl x - E0) * ψ x ^ 2) + ∑ x_1, (ψ x * ∑ k, pd F k (x x_1) * dp ψ x_1 k x) / 2)
  simp only [g] at this ⊢; push_cast at this; /-> this : ∑ x_1, kin (fun x => √(1 + -t * ∑ i, F (x i)) * ψ x) x_1 x ≤ (1 + -t * ∑ i, F (x i)) * ∑ i, kin ψ i x - … + 1.5 * t ^ 2 * M * (10 * ψ x ^ 2)  ⊢ ∑ x_1, kin (fun x => √(1 + -t * ∑ i, F (x i)) * ψ x) x_1 x + (Cl x - E0) * ((1 + -t * ∑ i, F (x i)) * ψ x ^ 2) ≤ … -/ linarith only [this]
def dens (F V : Space → ℝ) (y : Space) (u : ℝ) (p : Fin 3 → ℝ) := (1+F y)*((∑ k, p k^2)/2)+u*(∑ k, pd F k y*p k)/2+V y*u^2
def Ons (s : Space → ℝ) (C : ℝ) := ∀ n (x : Cf n), Function.Injective x → ∑ i, vv (x i)+∑ i, s (x i)-C ≤ Cl x
lemma core (G : GS sp E0) {F o U m s w : Space → ℝ} (d : ContDiff ℝ ∞ F) (co : Continuous o) (cm : Continuous m) (cs : Continuous s) (cw : Continuous w) (lU : LI U) {C t c κ tr a : ℝ} (O : Ons s C) (cn : ∀ y, Cnd o y (U y)) (pos : ∀ y, 0 ≤ F y ∧ 0 ≤ o y ∧ m y^2 ≤ F y*o y)
    (L : Low (fun u => ∫ y, dens F (fun y => (1+F y)*vv y+F y*U y+(s y+(2*t*m y-m y^2)+c-κ*w y)) y (u y) fun k => pd u k y) tr) {ψ} (h : mol.IsState ψ) (H : HI volume (fun x => ∑ i, QG F ψ i x) a) :
    κ*mean (fun x => ∑ i, w (x i)) ψ ≤ QQ E0 ψ+a+E0+C+t^2+10*c+2*tr := by
  obtain ⟨S,A,N⟩ := (st_iff _).1 h
  --> S : Sm ψ;  A : Anti sp ψ;  N : ∫ (x : Fin 10 → Space), ψ x ^ 2 = 1
  have cF := d.continuous
  --> cF : Continuous F
  obtain ⟨b,B,b0⟩ := lift S A sp2 _ L fun i => ((S.ifk (f:=fun x => 1+F (x i)) (by fun_prop) i).add (S.ix d i)).add (S.i2 (li_ev (liadd (liadd (licmul (g:=fun y => 1+F y) li_vv (by fun_prop)) (licmul lU cF)) (lic (f:=fun y => s y+(2*t*m y-m y^2)+c-κ*w y) (by fun_prop))) i))
  --> b : ℝ
  --> B : HI volume (fun x => ∑ i, dens F (fun y => (1 + F y) * vv y + F y * U y + (s y + (2 * t * m y - m y ^ 2) + c - κ * w y)) (x i) (ψ x) fun k => dp ψ i k x) b
  --> b0 : 0 ≤ b + 2 * tr * ∫ (x : Cf (9 + 1)), ψ x ^ 2
  let V (i : Fin 10) (x : Cf 10) := Cl x-E0+ -1*(vv (x i)+∑ j, 1/‖x i-rem i x j‖+U (x i))+∑ j, (Be (x i) (rem i x j)-o (rem i x j))
  have I (i) : Integrable fun x : Cf 10 => F (x i)*en (V i) ψ x-F (x i)*kin ψ i x :=
    (S.ife (by fun_prop) (liadd (liadd (lisub li_Cl _) (limul (liadd (liadd (li_ev li_vv i) (lisum fun j => li_pair i _)) (li_ev lU i)) _)) (lic (by unfold rem; fun_prop)))).sub (S.ifk (by fun_prop) i)
  have P := Finset.sum_nonneg (s:=.univ) fun i _ => ((I i).hi.yz i).nn fun y => by
    --> i : Fin 10;  x✝ : i ∈ Finset.univ;  y : Space
    --> ⊢ 0 ≤ ∫ (z : Cf 9), F (ins i y z i) * en (V i) ψ (ins i y z) - F (ins i y z i) * kin ψ i (ins i y z)
    refine (mul_nonneg (pos y).1 (cn y _ (fun _ => sp2 _) (ion G i) _ (S.sz i y) (A.sz i y))).trans_eq ?_
    --> ⊢ F y * ∫ (z : Cf 9), en (fun z => Cl z - E0 + (∑ j, (Be y (z j) - o (z j)) - U y)) (fun z => ψ (ins i y z)) z = …
    rw [←integral_const_mul]; congr 1; funext z
    --> z : Cf 9
    --> ⊢ F y * en (fun z => Cl z - E0 + (∑ j, (Be y (z j) - o (z j)) - U y)) (fun z => ψ (ins i y z)) z = F (ins i y z i) * en (V i) ψ (ins i y z) - F (ins i y z i) * kin ψ i (ins i y z)
    simp only [en,V]; rw [Fin.sum_univ_succAbove _ i,Cl_rem i]; simp only [kin,S.dz,ins_a,rem_ins]; ring
  --> P : 0 ≤ ∑ i, ∫ (x : Cf 10), F (x i) * en (V i) ψ x - F (x i) * kin ψ i x
  have W : HI volume _ (mean (fun x => ∑ i, w (x i)) ψ) := (S.i2 (lic (f:=fun x : Cf 10 => ∑ i, w (x i)) (by fun_prop))).hi
  --> W : HI volume (fun x => (∑ i, w (x i)) * ψ x ^ 2) (mean (fun x => ∑ i, w (x i)) ψ)
  have := ((B.add (HI.fsum fun i => (I i).hi)).add (W.mul κ)).ale (((S.q E0).add H).add (S.i0.hi.mul (E0+C+t^2+10*c))) (ae_inj.mono fun x k => by
    --> x : Cf (9 + 1);  k : Function.Injective x
    --> ⊢ (∑ i, dens F (fun y => (1 + F y) * vv y + F y * U y + (s y + (2 * t * m y - m y ^ 2) + c - κ * w y)) (x i) (ψ x) fun k => dp ψ i k x) + ∑ i, (F (x i) * en (V i) ψ x - F (x i) * kin ψ i x) + κ * ((∑ i, w (x i)) * ψ x ^ 2) ≤ en (fun x => Cl x - E0) ψ x + ∑ i, QG F ψ i x + (E0 + C + t ^ 2 + 10 * c) * ψ x ^ 2
    have K (i) : dens F (fun y => (1+F y)*vv y+F y*U y+(s y+(2*t*m y-m y^2)+c-κ*w y)) (x i) (ψ x) (fun k => dp ψ i k x)+(F (x i)*en (V i) ψ x-F (x i)*kin ψ i x) ≤ QG F ψ i x+kin ψ i x+ψ x^2*(vv (x i)+s (x i)+c-κ*w (x i)+2*t*m (x i)-(m (x i)^2+F (x i)*∑ j, o (rem i x j))) := by
      have : ∑ j, Be (x i) (rem i x j) ≤ ∑ j, 1/‖x i-rem i x j‖ := Finset.sum_le_sum fun j _ => one_div_le_one_div_of_le (norm_pos_iff.2 (sub_ne_zero.2 (k.ne (Fin.ne_succAbove i j)))) (le_max_left _ _)
      have := mul_le_mul_of_nonneg_left this (mul_nonneg (pos (x i)).1 (sq_nonneg (ψ x)))
      --> this : F (x i) * ψ x ^ 2 * ∑ j, Be (x i) (rem i x j) ≤ F (x i) * ψ x ^ 2 * ∑ j, 1 / ‖x i - rem i x j‖
      simp only [dens,QG,en,V,kin,Finset.sum_sub_distrib]; linarith only [this]
    have R : (∑ i, m (x i))^2 ≤ ∑ i, (m (x i)^2+F (x i)*∑ j, o (rem i x j)) := by
      have this (i) : 2*(m (x i)*∑ j, m (x j))+(F (x i)*∑ j, o (x j)-o (x i)*∑ j, F (x j)) ≤ 2*(m (x i)^2+F (x i)*∑ j, o (rem i x j)) := by
        have am (y z) : 2*(m y*m z) ≤ F y*o z+o y*F z := two_mul_le_add_of_sq_le_mul (mul_nonneg (pos y).1 (pos z).2.1) (mul_nonneg (pos y).2.1 (pos z).1) (by linarith only [mul_le_mul (pos y).2.2 (pos z).2.2 (sq_nonneg _) (mul_nonneg (pos y).1 (pos y).2.1)])
        have := Finset.sum_le_sum (s:=.univ) fun j _ => am (x i) (rem i x j)
        --> this : ∑ i_1, 2 * (m (x i) * m (rem i x i_1)) ≤ ∑ i_1, (F (x i) * o (rem i x i_1) + o (x i) * F (rem i x i_1))
        simp only [Fin.sum_univ_succAbove _ i,rem,Finset.sum_add_distrib,←Finset.mul_sum] at this ⊢; /-> this : 2 * (m (x i) * ∑ i_1, m (x (i.succAbove i_1))) ≤ F (x i) * ∑ i_1, o (x (i.succAbove i_1)) + o (x i) * ∑ i_1, F (x (i.succAbove i_1))  ⊢ 2 * (m (x i) * (m (x i) + ∑ i_1, m (x (i.succAbove i_1)))) + (F (x i) * (o (x i) + ∑ i_1, o (x (i.succAbove i_1))) - o (x i) * (F (x i) + ∑ i_1, F (x (i.succAbove i_1)))) ≤ 2 * (m (x i) ^ 2 + F (x i) * ∑ i_1, o (x (i.succAbove i_1))) -/ linarith only [this]
      have := Finset.sum_le_sum (s:=.univ) fun i _ => this i
      --> this : ∑ i, (2 * (m (x i) * ∑ j, m (x j)) + …) ≤ ∑ i, …
      rw [Finset.sum_add_distrib] at this
      --> this : ∑ x_1, 2 * (m (x x_1) * ∑ j, m (x j)) + ∑ x_1, (F (x x_1) * ∑ j, o (x j) - o (x x_1) * ∑ j, F (x j)) ≤ …
      simp only [Finset.sum_sub_distrib,←Finset.mul_sum,←Finset.sum_mul] at this; /-> this : 2 * ((∑ j, m (x j)) * ∑ j, m (x j)) + ((∑ j, F (x j)) * ∑ j, o (x j) - (∑ j, o (x j)) * ∑ j, F (x j)) ≤ 2 * ∑ i, … -/ linarith only [this]
    have K := Finset.sum_le_sum (s:=.univ) fun i _ => K i
    --> K : ∑ i, (… + …) ≤ ∑ i, (QG F ψ i x + kin ψ i x + …)
    have Z := mul_le_mul_of_nonneg_left (add_le_add R (O _ x k)) (sq_nonneg (ψ x))
    --> Z : ψ x ^ 2 * ((∑ i, m (x i)) ^ 2 + (∑ i, vv (x i) + ∑ i, s (x i) - C)) ≤ ψ x ^ 2 * (∑ i, (m (x i) ^ 2 + F (x i) * ∑ j, o (rem i x j)) + Cl x)
    simp only [Finset.sum_add_distrib,Finset.sum_sub_distrib,←Finset.mul_sum,Finset.sum_const,Finset.card_fin,nsmul_eq_mul] at K Z ⊢
    --> K : (∑ x_1, dens F … (x x_1) (ψ x) fun k => dp ψ x_1 k x) + (∑ x_1, F (x x_1) * en (V x_1) ψ x - ∑ x_1, F (x x_1) * kin ψ x_1 x) ≤ ∑ x_1, QG F ψ x_1 x + ∑ x_1, kin ψ x_1 x + ψ x ^ 2 * (∑ x_1, vv (x x_1) + ∑ x_1, s (x x_1) + ↑(9 + 1) * c - κ * ∑ i, w (x i) + 2 * t * ∑ i, m (x i) - (∑ x_1, m (x x_1) ^ 2 + ∑ x_1, F (x x_1) * ∑ j, o (rem x_1 x j)))
    --> Z : … ≤ ψ x ^ 2 * (∑ x_1, m (x x_1) ^ 2 + ∑ x_1, F (x x_1) * ∑ j, o (rem x_1 x j) + Cl x)
    --> ⊢ … + (∑ x_1, F (x x_1) * en (V x_1) ψ x - ∑ x_1, F (x x_1) * kin ψ x_1 x) + κ * ((∑ i, w (x i)) * ψ x ^ 2) ≤ …
    rw [en]; push_cast at K
    --> K : … ≤ … + ψ x ^ 2 * (… + 10 * c - κ * ∑ i, w (x i) + 2 * t * ∑ i, m (x i) - …)
    --> ⊢ … ≤ ∑ i, kin ψ i x + (Cl x - E0) * ψ x ^ 2 + ∑ i, QG F ψ i x + (E0 + C + t ^ 2 + 10 * c) * ψ x ^ 2
    linarith only [K,Z,sq_nonneg (ψ x*(∑ i, m (x i)-t))])
  --> this : (b + ∑ i, ∫ (x : Cf 10), F (x i) * en (V i) ψ x - F (x i) * kin ψ i x) + κ * mean (fun x => ∑ i, w (x i)) ψ ≤ QQ E0 ψ + a + (E0 + C + t ^ 2 + 10 * c) * ∫ (x : Fin 10 → Space), ψ x ^ 2
  rw [N] at this b0; /-> b0 : 0 ≤ b + 2 * tr * 1;  this : … ≤ QQ E0 ψ + a + (E0 + C + t ^ 2 + 10 * c) * 1 -/ linarith only [this,b0,P]
lemma finish {B : ℝ} (h : ∀ᶠ a in 𝓝[>] (0:ℝ), ∀ ε>0, ∃ ψ, mol.IsState ψ ∧ mol.energy ψ ≤ mol.groundEnergy+ε ∧ mean (fun x => ∑ i, spike a ‖x i‖) ψ ≤ B) : 0 ≤ quantity ∧ quantity ≤ B := by
  have z : (!₂[0,0,0]:Space)=0 := by ext k; /-> k : Fin 3  ⊢ !₂[0, 0, 0].ofLp k = WithLp.ofLp 0 k -/ fin_cases k <;> rfl
  simp only [quantity,z,sub_zero,Particles.singularMean]
  --> ⊢ 0 ≤ liminf (fun a => (molecule 10 5 nuclei).groundValue (mean fun x => ∑ x_1, spike a ‖x x_1‖)) (𝓝[>] 0) ∧ liminf (fun a => (molecule 10 5 nuclei).groundValue (mean fun x => ∑ x_1, spike a ‖x x_1‖)) (𝓝[>] 0) ≤ B
  have K : ∀ᶠ a in 𝓝[>] (0:ℝ), mol.groundValue (mean fun x => ∑ i, spike a ‖x i‖) ∈ Icc 0 B := h.mono fun a h => by
    --> a : ℝ
    --> h : ∀ ε > 0, ∃ ψ, mol.IsState ψ ∧ mol.energy ψ ≤ mol.groundEnergy + ε ∧ mean (fun x => ∑ i, spike a ‖x i‖) ψ ≤ B
    --> ⊢ mol.groundValue (mean fun x => ∑ i, spike a ‖x i‖) ∈ Icc 0 B
    unfold Particles.groundValue
    --> ⊢ sSup {a_1 | ∃ ε > 0, ∀ (ψ : (Fin 10 → Space) → ℝ), mol.IsState ψ → mol.energy ψ ≤ mol.groundEnergy + ε → a_1 ≤ mean (fun x => ∑ i, spike a ‖x i‖) ψ} ∈ Icc 0 B
    refine (fun (S : Set ℝ) (p : 0 ∈ S) (q : ∀ x ∈ S, x ≤ B) => (⟨le_csSup ⟨B,q⟩ p,csSup_le ⟨0,p⟩ q⟩ : sSup S ∈ Icc 0 B)) _ ⟨1,one_pos,fun ψ _ _ => by unfold mean spike; positivity⟩ ?_
    --> ⊢ ∀ x ∈ …, x ≤ B
    rintro x ⟨ε,e,k⟩; obtain ⟨ψ,p,q,r⟩ := h ε e; /-> x ε : ℝ;  e : ε > 0;  k : ∀ (ψ : (Fin 10 → Space) → ℝ), mol.IsState ψ → mol.energy ψ ≤ mol.groundEnergy + ε → x ≤ mean (fun x => ∑ i, spike a ‖x i‖) ψ;  ψ : (Fin 10 → Space) → ℝ;  p : mol.IsState ψ;  q : mol.energy ψ ≤ mol.groundEnergy + ε;  r : mean (fun x => ∑ i, spike a ‖x i‖) ψ ≤ B -/ exact (k ψ p q).trans r
  exact ⟨le_liminf_of_le (isCoboundedUnder_ge_of_eventually_le _ (K.mono fun _ h => h.2)) (K.mono fun _ h => h.1),liminf_le_of_frequently_le (K.mono fun _ h => h.2).frequently ⟨0,K.mono fun _ h => h.1⟩⟩
end
end
section
open MeasureTheory Real Set Filter Topology
open scoped ContDiff
noncomputable section
open Numerics hiding erf
lemma ml_le {x X l h Y : ℝ} (a : x ≤ X) (p : 0 ≤ Y) (b : l ≤ Y ∧ Y ≤ h) : ml x l h ≤ X*Y := by
  refine le_trans ?_ (mul_le_mul_of_nonneg_right a p)
  --> ⊢ ml x l h ≤ x * Y
  rcases le_total 0 x with k|k
  --> k : 0 ≤ x
  exacts [min_le_of_left_le (mul_le_mul_of_nonneg_left b.1 k),min_le_of_right_le (mul_le_mul_of_nonpos_left b.2 k)]
lemma qmax {l h x : ℝ} (b : l ≤ x ∧ x ≤ h) (c : ℝ) : (c-x)^2 ≤ (c-l)^2 ∨ (c-x)^2 ≤ (c-h)^2 := by
  rcases le_total c x with k|k; right; nlinarith [b.2]; left; /-> k : x ≤ c  ⊢ (c - x) ^ 2 ≤ (c - l) ^ 2 -/ nlinarith [b.1]
def oo (y : Space) := om ‖y‖ ‖y‖ |y 2|
@[fun_prop] lemma oo_c : Continuous oo := by unfold oo om; /-> ⊢ Continuous fun y => max 0 (min (0.500 + 5.550 * ‖y‖ ^ 2) (2.660 - 2.890 * ‖y‖ - 0e-3 * |y.ofLp 2| ^ 2)) -/ fun_prop
lemma om_nn (r s z) : 0 ≤ om r s z := le_max_left _ _
lemma om_mono {r s z R S Z} (r0 : 0 ≤ r) (z0 : 0 ≤ Z) (a : r ≤ R) (b : S ≤ s) (c : Z ≤ z) : om r s z ≤ om R S Z :=
  max_le_max le_rfl (min_le_min (by nlinarith) (by nlinarith))
lemma oo_le (y) : oo y ≤ 2 := max_le (by norm_num) (by
  --> ⊢ min (0.500 + 5.550 * ‖y‖ ^ 2) (2.660 - 2.890 * ‖y‖ - 0e-3 * |y.ofLp 2| ^ 2) ≤ 2
  rcases le_total ‖y‖ 0.4 with h|h
  --> h : ‖y‖ ≤ 0.4
  exacts [min_le_of_left_le (by nlinarith [norm_nonneg y]),min_le_of_right_le (by nlinarith [sq_nonneg |y 2|])])
lemma oo_out {y} (h : 1270 ≤ ‖y‖) : oo y=0 := max_eq_left (min_le_of_right_le (by nlinarith [sq_nonneg |y 2|]))
lemma ax_n (y z) : ‖y-ax z‖^2=rho y^2+(y 2-z)^2 := by simp [nsq,Fin.sum_univ_three,ax,rho_sq]
lemma vv_out {y} (h : 1270 ≤ ‖y‖) : -0.0096 ≤ vv y := by
  have this (z : ℝ) (k : z^2 ≤ 4) : 1/‖y-ax z‖ ≤ 1/1250 := one_div_le_one_div_of_le (by norm_num) (by
    --> z : ℝ;  k : z ^ 2 ≤ 4  ⊢ 1250 ≤ ‖y - ax z‖
    have : ‖ax z‖^2=z^2 := by simp [nsq,Fin.sum_univ_three,ax]
    have : ‖ax z‖ ≤ 2 := by nlinarith
    linarith [norm_sub_norm_le y (ax z)])
  unfold vv; /-> ⊢ -96e-4 ≤ -6 * (1 / ‖y - ax (-1.274)‖ + 1 / ‖y - ax 1.274‖) -/ linarith [this 1.274 (by norm_num),this (-1.274) (by norm_num)]
def scr (b : ℕ) (σ : ℝ) (y : Space) : ℝ := (rg 256).sup' ⟨0,by simp [rg]⟩ fun k => ∑ n ∈ rg (bn b), bc b n*Ke (sig k+bs b n) (‖y-ax (σ*bz b n)‖^2)-slf k
@[fun_prop] lemma scr_c (b σ) : Continuous (scr b σ) := Continuous.finset_sup'_apply _ fun k _ => continuous_finset_sum _ (fun n _ => by fun_prop) |>.sub continuous_const
lemma scr_ge (b σ y) {k} (h : k<256) : ∑ n ∈ rg (bn b), bc b n*Ke (sig k+bs b n) (‖y-ax (σ*bz b n)‖^2)-slf k ≤ scr b σ y := Finset.le_sup'_of_le _ (Finset.mem_range.2 h) le_rfl
def BG (b : ℕ) := ∀ n<bn b, 0<bc b n ∧ 0<bs b n
lemma scr_lo {b} (B : BG b) (σ y) : -0.0004 ≤ scr b σ y := by
  have a := Finset.sum_nonneg (s:=rg (bn b)) fun n h => mul_nonneg (B n (Finset.mem_range.1 h)).1.le (Ke_nn (sig 248+bs b n) (‖y-ax (σ*bz b n)‖^2))
  --> a : 0 ≤ ∑ i ∈ rg (bn b), bc b i * Ke (sig 248 + bs b i) (‖y - ax (σ * bz b i)‖ ^ 2)
  have : 2^25 ≤ sig 248 := (pow_le_pow_left₀ (by norm_num) exp_one_gt_two.le 25).trans (by norm_num [sig])
  have : slf 248 ≤ 1/2500 := one_div_le_one_div_of_le (by norm_num) (le_sqrt_of_sq_le (by nlinarith [pi_gt_three]))
  linarith [scr_ge b σ y (k:=248) (by simp)]
lemma scr_ons {b} (B : BG b) {σ : ℝ} (h : σ=1 ∨ σ= -1) : Ons (scr b σ) (CB b) := by
  intro n x I
  --> n : ℕ;  x : Cf n;  I : Function.Injective x  ⊢ ∑ i, vv (x i) + ∑ i, scr b σ (x i) - CB b ≤ Cl x
  have this (i) : ∃ k, k ∈ rg 256 ∧ scr b σ (x i)=∑ n ∈ rg (bn b), bc b n*Ke (sig k+bs b n) (‖x i-ax (σ*bz b n)‖^2)-slf k := Finset.exists_mem_eq_sup' _ _
  choose k _ e using this
  --> k : Fin n → ℕ;  h✝ : ∀ (i : Fin n), k i ∈ rg 256
  --> e : ∀ (i : Fin n), scr b σ (x i) = ∑ n ∈ rg (bn b), bc b n * Ke (sig (k i) + bs b n) (‖x i - ax (σ * bz b n)‖ ^ 2) - slf (k i)
  have O := onsager (m:=bn b) x I (fun i => sig (k i)) (fun _ => exp_pos _) (bc b ·) (bs b ·) (fun n => ax (σ*bz b n)) fun n => (B n n.2).2
  --> O : ∑ i, (∑ k_1, bc b ↑k_1 * Ke (sig (k i) + bs b ↑k_1) (‖x i - ax (σ * bz b ↑k_1)‖ ^ 2) - Ke (sig (k i) + sig (k i)) 0 / 2) - (∑ i, ∑ j, bc b ↑i * bc b ↑j * Ke (bs b ↑i + bs b ↑j) (‖ax (σ * bz b ↑i) - ax (σ * bz b ↑j)‖ ^ 2)) / 2 ≤ ∑ i, ∑ j < i, 1 / ‖x i - x j‖
  have a (k) : Ke (sig k+sig k) 0/2=slf k := by simp [Ke,slf,sqrt_mul pi_pos.le]; /-> ⊢ 2 / √π * (√(sig k + sig k))⁻¹ / 2 = (√(sig k + sig k))⁻¹ * (√π)⁻¹ -/ ring
  have c (z w : ℝ) : ‖ax (σ*z)-ax (σ*w)‖^2=(z-w)^2 := by rcases h with rfl|rfl <;> simp [nsq,Fin.sum_univ_three,ax]; ring
  have d (i j : Fin (bn b)) (d) : Ke (bs b i+bs b j) d=KK (bs b i+bs b j) d := Ke_boys (add_pos (B i i.2).2 (B j j.2).2) d
  simp only [a,c,d] at O; simp only [e,Cl_eq,CB,rg,Finset.sum_range]; linarith only [O]
lemma KE_le {s d e : ℝ} (h : 0<s) (k : d ≤ e) : KE s e/√s ≤ Ke s d := by
  refine le_trans ?_ (Ke_anti s k)
  --> ⊢ KE s e / √s ≤ Ke s e
  unfold KE; extract_lets u n; clear_value n; split_ifs with c
  --> u : ℝ;  n : ℕ;  c : u ≤ node n  ⊢ tabK n / √s ≤ Ke s e
  · rw [show tabK n=Ke 1 (node n) from (Ke_boys one_pos _).symm]
    --> ⊢ Ke 1 (node n) / √s ≤ Ke s e
    refine (div_le_div_of_nonneg_right (Ke_anti 1 c) (sqrt_nonneg _)).trans_eq ?_
    --> ⊢ Ke 1 u / √s = Ke s e
    rw [Ke_boys one_pos,Ke_boys h,mul_one,div_one,sqrt_mul pi_pos.le]; simp only [u]; /-> ⊢ 2 / √π * boys 0 (e / s) / √s = 2 / (√π * √s) * boys 0 (e / s) -/ ring
  --> u : ℝ;  n : ℕ;  c : ¬u ≤ node n  ⊢ 0 / √s ≤ Ke s e
  · simpa using Ke_nn s e
namespace Pt
variable {xl xh yl yh σ ξ η : ℝ} {y : Space} (P : Pt xl xh yl yh σ ξ η y)
include P
lemma e2 : η^2<1 := by nlinarith [P.y1,P.y2]
lemma x2 : 1<ξ^2 := by nlinarith [P.x1]
lemma x0 : 0<ξ := by linarith [P.x1]
lemma j0 : 0<JJ ξ η := by unfold JJ; /-> ⊢ 0 < 3.246152 * (ξ ^ 2 - η ^ 2) -/ linarith [P.e2,P.x2]
lemma d (z) : ‖y-ax (σ*z)‖^2=d2 z ξ η := by
  rw [ax_n,P.r,show (y 2-σ*z)^2=(σ*y 2-z)^2 by rcases P.s with h|h <;> rw [h] <;> ring,P.z,d2]; /-> ⊢ 1.274 ^ 2 * ((ξ ^ 2 - 1) * (1 - η ^ 2)) + (1.274 * ξ * η - z) ^ 2 = 1.623076 * (ξ * ξ + η * η - 1) + z * (z - 2.548 * ξ * η) -/ ring
lemma v : JJ ξ η*vv y= -30.576*ξ := by
  have p : 0<ξ-η := by linarith [P.x1,P.y2]
  have q : 0<ξ+η := by linarith [P.x1,P.y1]
  have a : ‖y-ax (σ*1.274)‖=1.274*(ξ-η) := (sq_eq_sq₀ (norm_nonneg _) (by positivity)).1 (by rw [P.d,d2]; /-> ⊢ 1.623076 * (ξ * ξ + η * η - 1) + 1.274 * (1.274 - 2.548 * ξ * η) = (1.274 * (ξ - η)) ^ 2 -/ ring)
  have b : ‖y-ax (σ* -1.274)‖=1.274*(ξ+η) := (sq_eq_sq₀ (norm_nonneg _) (by positivity)).1 (by rw [P.d,d2]; /-> ⊢ 1.623076 * (ξ * ξ + η * η - 1) + -1.274 * (-1.274 - 2.548 * ξ * η) = (1.274 * (ξ + η)) ^ 2 -/ ring)
  rcases P.s with h|h <;> simp only [h,one_mul,neg_mul,neg_neg] at a b <;> rw [vv,a,b,JJ] <;> field_simp <;> ring
lemma a : al yl yh ≤ |η| ∧ |η| ≤ ah yl yh := ⟨max_le (abs_nonneg _) (max_le (P.e.1.trans (le_abs_self _)) ((neg_le_neg P.e.2).trans (neg_le_abs _))),abs_le'.2 ⟨le_max_of_le_right P.e.2,le_max_of_le_left (neg_le_neg P.e.1)⟩⟩
lemma a2 : al yl yh^2 ≤ η^2 ∧ η^2 ≤ ah yl yh^2 := by rw [←sq_abs η]; /-> ⊢ al yl yh ^ 2 ≤ |η| ^ 2 ∧ |η| ^ 2 ≤ ah yl yh ^ 2 -/ exact ⟨pow_le_pow_left₀ (le_max_left _ _) P.a.1 2,pow_le_pow_left₀ (abs_nonneg _) P.a.2 2⟩
lemma zz : zl xl xh yl yh ≤ σ*y 2 ∧ σ*y 2 ≤ zh xl xh yl yh := by
  rw [P.z,zl,zh]; /-> ⊢ 1.274 * ml yl xl xh ≤ 1.274 * ξ * η ∧ 1.274 * ξ * η ≤ -1.274 * ml (-yh) xl xh -/ constructor <;> linarith [ml_le P.e.1 P.x0.le P.x,ml_le (neg_le_neg P.e.2) P.x0.le P.x]
lemma sc {b} (B : BG b) (k) : scl b (k%256) xl xh yl yh ≤ scr b σ y := by
  refine le_trans (sub_le_sub_right (Finset.sum_le_sum fun n h => ?_) _) (scr_ge b σ y (Nat.mod_lt k (by simp)))
  --> n : ℕ;  h : n ∈ Finset.range (bn b)
  --> ⊢ wq b (k % 256) n * KE (sig (k % 256) + bs b n) (max (1.623076 * (xl * xl - 1) + (fun p => max (yl * (1.623076 * yl - p)) (yh * (1.623076 * yh - p))) (2.548 * xl * bz b n)) (1.623076 * (xh * xh - 1) + (fun p => max (yl * (1.623076 * yl - p)) (yh * (1.623076 * yh - p))) (2.548 * xh * bz b n)) + bz b n * bz b n) ≤ bc b n * Ke (sig (k % 256) + bs b n) (‖y - ax (σ * bz b n)‖ ^ 2)
  obtain ⟨c0,s0⟩ := B n (Finset.mem_range.1 h)
  --> c0 : 0 < bc b n;  s0 : 0 < bs b n
  rw [wq,div_mul_eq_mul_div,mul_div_assoc]
  --> ⊢ bc b n * (… / √(sig (k % 256) + bs b n)) ≤ …
  refine mul_le_mul_of_nonneg_left (KE_le (add_pos (exp_pos _) s0) ?_) c0.le
  --> ⊢ ‖y - ax (σ * bz b n)‖ ^ 2 ≤ … + bz b n * bz b n
  generalize bz b n=z
  --> z : ℝ
  --> ⊢ ‖y - ax (σ * z)‖ ^ 2 ≤ max (1.623076 * (xl * xl - 1) + … (2.548 * xl * z)) (1.623076 * (xh * xh - 1) + … (2.548 * xh * z)) + z * z
  have A (x) : d2 z x η ≤ max (d2 z x yl) (d2 z x yh) := le_max_iff.2 ((qmax P.e (z*x*1000/1274)).imp (fun h => by unfold d2; linarith only [h]) fun h => by unfold d2; /-> x : ℝ;  h : (z * x * 1000 / 1274 - η) ^ 2 ≤ (z * x * 1000 / 1274 - yh) ^ 2  ⊢ 1.623076 * (x * x + η * η - 1) + z * (z - 2.548 * x * η) ≤ 1.623076 * (x * x + yh * yh - 1) + z * (z - 2.548 * x * yh) -/ linarith only [h])
  have C : d2 z ξ η ≤ max (d2 z xl η) (d2 z xh η) := le_max_iff.2 ((qmax P.x (z*η*1000/1274)).imp (fun h => by unfold d2; linarith only [h]) fun h => by unfold d2; /-> h : (z * η * 1000 / 1274 - ξ) ^ 2 ≤ (z * η * 1000 / 1274 - xh) ^ 2  ⊢ 1.623076 * (ξ * ξ + η * η - 1) + z * (z - 2.548 * ξ * η) ≤ 1.623076 * (xh * xh + η * η - 1) + z * (z - 2.548 * xh * η) -/ linarith only [h])
  have D := (P.d z).trans_le (C.trans (max_le_max (A _) (A _)))
  --> D : ‖y - ax (σ * z)‖ ^ 2 ≤ max (max (d2 z xl yl) (d2 z xl yh)) (max (d2 z xh yl) (d2 z xh yh))
  refine D.trans_eq ?_
  --> ⊢ max (max (d2 z xl yl) (d2 z xl yh)) (max (d2 z xh yl) (d2 z xh yh)) = …
  simp only [←max_add_add_left,←max_add_add_right,d2]
  exact congrArg₂ max (congrArg₂ max (by ring) (by ring)) (congrArg₂ max (by ring) (by ring))
variable (h : 1 ≤ xl)
include h
lemma b2 : 1 ≤ xl^2 ∧ xl^2 ≤ ξ^2 ∧ ξ^2 ≤ xh^2 := by refine ⟨?_,?_,?_⟩ <;> nlinarith [P.x.1,P.x.2]
lemma j : Jl xl xh yl yh ≤ JJ ξ η ∧ JJ ξ η ≤ Jh xl xh yl yh := by unfold Jl Jh JJ; /-> ⊢ 3.246152 * (xl ^ 2 - ah yl yh ^ 2) ≤ 3.246152 * (ξ ^ 2 - η ^ 2) ∧ 3.246152 * (ξ ^ 2 - η ^ 2) ≤ 3.246152 * (xh ^ 2 - al yl yh ^ 2) -/ constructor <;> linarith [P.a2,P.b2 h]
lemma p : pl xl xh yl yh ≤ rho y ∧ rho y ≤ ph xl xh yl yh := by
  rw [←sqrt_sq (x:=rho y) (sqrt_nonneg _),P.r,sqrt_mul (by norm_num),sqrt_sq (by norm_num)]
  --> ⊢ pl xl xh yl yh ≤ 1.274 * √((ξ ^ 2 - 1) * (1 - η ^ 2)) ∧ 1.274 * √((ξ ^ 2 - 1) * (1 - η ^ 2)) ≤ ph xl xh yl yh
  obtain ⟨a,b,c⟩ := P.b2 h
  --> a : 1 ≤ xl ^ 2;  b : xl ^ 2 ≤ ξ ^ 2;  c : ξ ^ 2 ≤ xh ^ 2
  constructor <;> refine mul_le_mul_of_nonneg_left (sqrt_le_sqrt ?_) (by norm_num) <;> nlinarith [P.a2.1,P.a2.2,P.e2,a.trans (b.trans c)]
lemma n : rl xl xh yl yh ≤ ‖y‖ ∧ ‖y‖ ≤ rh xl xh yl yh := by
  have := P.d 0
  --> this : ‖y - ax (σ * 0)‖ ^ 2 = d2 0 ξ η
  rw [mul_zero,show ax 0=0 by ext k; fin_cases k <;> rfl,sub_zero] at this
  --> this : ‖y‖ ^ 2 = d2 0 ξ η
  rw [←sqrt_sq (norm_nonneg y),this,show d2 0 ξ η=1.274^2*(ξ^2+η^2-1) by unfold d2; ring,sqrt_mul (by norm_num),sqrt_sq (by norm_num)]
  --> ⊢ rl xl xh yl yh ≤ 1.274 * √(ξ ^ 2 + η ^ 2 - 1) ∧ 1.274 * √(ξ ^ 2 + η ^ 2 - 1) ≤ rh xl xh yl yh
  constructor <;> refine mul_le_mul_of_nonneg_left (sqrt_le_sqrt ?_) (by norm_num) <;> linarith [P.a2,P.b2 h]
lemma w : wl xl xh yl yh ≤ |y 2| ∧ |y 2| ≤ wh xl xh yl yh := by
  have := P.x0; have := P.x0.trans_le P.x.2
  --> this✝ : 0 < ξ;  this : 0 < xh
  rw [show |y 2|=|σ*y 2| by rcases P.s with h|h <;> simp [h],P.z,abs_mul,abs_of_pos (by positivity),wl,wh]
  --> ⊢ 1.274 * xl * al yl yh ≤ 1.274 * ξ * |η| ∧ 1.274 * ξ * |η| ≤ 1.274 * xh * ah yl yh
  exact ⟨mul_le_mul (by linarith [P.x]) P.a.1 (le_max_left _ _) (by positivity),mul_le_mul (by linarith [P.x]) P.a.2 (abs_nonneg _) (by positivity)⟩
lemma cc : Cc xl xh yl yh*rho y^2 ≤ JJ ξ η/2 := by
  have a := sub_pos.2 P.e2; have b := sub_pos.2 P.x2
  --> a : 0 < 1 - η ^ 2;  b : 0 < ξ ^ 2 - 1
  refine (mul_le_mul_of_nonneg_right (add_le_add (one_div_le_one_div_of_le b (by linarith [P.b2 h])) (one_div_le_one_div_of_le a (by linarith [P.a2]))) (sq_nonneg _)).trans_eq ?_
  --> ⊢ (1 / (ξ ^ 2 - 1) + 1 / (1 - η ^ 2)) * rho y ^ 2 = JJ ξ η / 2
  rw [P.r,JJ]; field_simp; /-> ⊢ (1 - η ^ 2 + (ξ ^ 2 - 1)) * 1.274 ^ 2 * 2 = 3.246152 * (ξ ^ 2 - η ^ 2) -/ ring
end Pt
structure Cel (xl xh yl yh : ℝ) : Prop where
  a : 1 ≤ xl
  b : xl<xh
  c : -1 ≤ yl
  d : yl<yh
  e : yh ≤ 1
lemma Cel.pos {xl xh yl yh} (C : Cel xl xh yl yh) : 0 ≤ Cc xl xh yl yh ∧ 0 ≤ Jl xl xh yl yh ∧ (1<xl → 0<Jl xl xh yl yh) := by
  obtain ⟨a,b,c,d,e⟩ := C
  --> a : 1 ≤ xl;  b : xl < xh;  c : -1 ≤ yl;  d : yl < yh;  e : yh ≤ 1
  have p : al yl yh^2 ≤ 1 := pow_le_one₀ (le_max_left _ _) (max_le zero_le_one (max_le (by linarith) (by linarith)))
  have q : ah yl yh^2 ≤ 1 := by unfold ah; /-> ⊢ max (-yl) yh ^ 2 ≤ 1 -/ rcases max_choice (-yl) yh with h|h <;> rw [h] <;> nlinarith
  unfold Jl; /-> ⊢ 0 ≤ Cc xl xh yl yh ∧ 0 ≤ 3.246152 * (xl ^ 2 - ah yl yh ^ 2) ∧ (1 < xl → 0 < 3.246152 * (xl ^ 2 - ah yl yh ^ 2)) -/ exact ⟨add_nonneg (one_div_nonneg.2 (by nlinarith)) (one_div_nonneg.2 (by linarith)),by nlinarith,fun _ => by nlinarith⟩
lemma Fr.OK.mono {F : Fr} (O : F.OK) : StrictMonoOn F.x (Iic F.n) := strictMonoOn_Iic_of_lt_succ fun i h => (O.nd i (by omega)).1
structure Gr (F G : Fr) : Prop where
  f : F.OK ∧ F.x 0=1 ∧ F.x F.n=1000
  g : G.OK ∧ G.x 0= -1 ∧ G.x G.n=1
  ok : ∀ k<F.K, F.d k ≤ G.L ∧ F.e k 0=0
lemma Gr.cel {F G} (H : Gr F G) {i j} (a : i<F.n) (b : j<G.n) : Cel (F.x i) (F.x (i+1)) (G.x j) (G.x (j+1)) :=
  ⟨H.f.2.1 ▸ H.f.1.mono.monotoneOn (Nat.zero_le _) a.le (Nat.zero_le _),(H.f.1.nd i (by omega)).1,H.g.2.1 ▸ H.g.1.mono.monotoneOn (Nat.zero_le _) b.le (Nat.zero_le _),(H.g.1.nd j (by omega)).1,H.g.2.2 ▸ H.g.1.mono.monotoneOn (a:=j+1) b (le_refl G.n) b⟩
lemma Gr.jl {F G} (H : Gr F G) {i j} (a : i<F.n) (b : j<G.n) (c : i ≠ 0) : 0<Jl (F.x i) (F.x (i+1)) (G.x j) (G.x (j+1)) := (H.cel a b).pos.2.2 (H.f.2.1 ▸ H.f.1.mono (Nat.zero_le _) a.le (by omega))
lemma Gr.ex {F G} (H : Gr F G) : Nonempty (Cx F G) := by
  obtain ⟨μ,ix,c1,r1,i1,b1⟩ := realize H.f.1 (T:=arcosh 1000) (arcosh_pos (by norm_num)) hasDerivAt_cosh continuous_sinh (by simp [H.f]) (by rw [H.f.2.2,cosh_arcosh (by norm_num)]) (fun s h => sinh_pos_iff.2 h.1) 1 (.inl rfl) (by simp [sinh_sq])
  --> μ : Measure ℝ;  ix : ℝ → ℕ;  c1 : CM μ;  r1 : Re F μ ix
  --> i1 : ∀ (f : ℝ → ℝ), ∫ (s : ℝ), f s ∂μ = ∫ (s : ℝ) in Ioo 0 (arcosh 1000), sinh s * f s
  --> b1 : ∀ s ∈ Ioo 0 (arcosh 1000), F.x (ix s) ≤ cosh s ∧ cosh s ≤ F.x (ix s + 1)
  obtain ⟨ν,iy,c2,r2,i2,b2⟩ := realize H.g.1 (X:=fun s => -cos s) pi_pos (fun s => (hasDerivAt_cos s).neg.congr_deriv (neg_neg _)) continuous_sin (by simp [H.g]) (by simp [H.g]) (fun s h => sin_pos_of_mem_Ioo h) (-1) (.inr rfl) (by simp [sin_sq])
  --> ν : Measure ℝ;  iy : ℝ → ℕ;  c2 : CM ν;  r2 : Re G ν iy
  --> i2 : ∀ (f : ℝ → ℝ), ∫ (s : ℝ), f s ∂ν = ∫ (s : ℝ) in Ioo 0 π, sin s * f s
  --> b2 : ∀ s ∈ Ioo 0 π, G.x (iy s) ≤ -cos s ∧ -cos s ≤ G.x (iy s + 1)
  exact ⟨⟨μ,ν,ix,iy,c1,c2,r1,r2,i1,i2,b1,b2,H.ok⟩⟩
def pv (c : ℕ → ℝ) (q : ℝ) := ∑ k ∈ Finset.range 9, c k*q^k
@[fun_prop] lemma pv_sm (c) : ContDiff ℝ ∞ (pv c) := by unfold pv; /-> ⊢ ContDiff ℝ ∞ fun q => ∑ k ∈ Finset.range 9, c k * q ^ k -/ fun_prop
@[fun_prop] lemma pv_c (c) : Continuous (pv c) := (pv_sm c).continuous
lemma pv_d (c q) : HasDerivAt (pv c) (∑ k ∈ Finset.range 9, c k*(k*q^(k-1))) q := .fun_sum fun k _ => (hasDerivAt_pow k q).const_mul _
macro "pvs" : tactic => `(tactic| norm_num [pv,Finset.sum_range_succ,cA,cG,cB,cA1,cG1,cW,cY])
def PP (q : ℝ) := exp (pv cA q)
def EE (q : ℝ) := exp (pv cG q)
def Fq (q : ℝ) := PP q/q+((1+EE q)^2-1)
def F1 (q : ℝ) := PP q*pv cA1 q*q⁻¹-PP q*q⁻¹^2+2*(1+EE q)*(EE q*pv cG1 q)
def W0 (q : ℝ) := PP q*pv cW q*q⁻¹-(EE q*pv cG1 q)^2/2
lemma PP_d (q) : HasDerivAt PP (PP q*pv cA1 q) q := HasDerivAt.exp ((pv_d cA q).congr_deriv (by pvs; /-> ⊢ -(5761 / 1000) + -(2137 / 125 * (2 * q)) + -(4336 / 125 * (4 * q ^ 3)) = -(5761 / 1000) + -(4274 / 125 * q) + -(17344 / 125 * q ^ 3) -/ ring))
lemma EE_d (q) : HasDerivAt EE (EE q*pv cG1 q) q := HasDerivAt.exp ((pv_d cG q).congr_deriv (by pvs; /-> ⊢ -(1191 / 1000) + -(631 / 250 * (2 * q)) + -(13 / 1000 * (4 * q ^ 3)) + -(3603 / 1000 * (8 * q ^ 7)) = -(1191 / 1000) + -(631 / 125 * q) + -(13 / 250 * q ^ 3) + -(3603 / 125 * q ^ 7) -/ ring))
lemma Y_d (q) : HasDerivAt (fun q => PP q*pv cY q) (PP q*(-q*(pv cW q+q^2*pv cB q^2/2))) q := ((PP_d q).mul (pv_d cY q)).congr_deriv (by pvs; ring)
lemma Fq_d {q} (h : 0<q) : HasDerivAt Fq (F1 q) q := (((PP_d q).fun_div (hasDerivAt_id' q) h.ne').fun_add ((((EE_d q).const_add 1).fun_pow 2).sub_const 1)).congr_deriv (by unfold F1; norm_num; /-> ⊢ (PP q * pv cA1 q * q - PP q) / q ^ 2 = PP q * pv cA1 q * q⁻¹ - PP q * (q ^ 2)⁻¹ -/ field_simp)
lemma E2_nn (q) : 0 ≤ (1+EE q)^2-1 := by have : 0<EE q := exp_pos _; nlinarith
lemma Fq_nn {q} (h : 0<q) : 0 ≤ Fq q := add_nonneg (div_pos (exp_pos _) h).le (E2_nn q)
lemma tails {q : ℝ} (h : 1000 ≤ q) : pv cA q ≤ -9*q ∧ pv cG q ≤ -9*q := by
  obtain ⟨s,p,rfl⟩ := exists_nonneg_add_of_le h
  --> s : ℝ;  p : 0 ≤ s;  h : 1000 ≤ 1000 + s
  --> ⊢ pv cA (1000 + s) ≤ -9 * (1000 + s) ∧ pv cG (1000 + s) ≤ -9 * (1000 + s)
  have := pow_nonneg p
  --> this : ∀ (n : ℕ), 0 ≤ s ^ n
  constructor <;> pvs <;> linarith [this 2,this 3,this 4,this 5,this 6,this 7,this 8]
lemma tail {q A : ℝ} (h : 1000 ≤ q) (k : A ≤ -9*q) (c) : ‖exp A*pv c q‖ ≤ (∑ k ∈ Finset.range 9, |c k|)*exp (-q) := by
  rw [pv,Finset.mul_sum,Finset.sum_mul]; refine norm_sum_le_of_le _ fun n m => ?_
  --> n : ℕ;  m : n ∈ Finset.range 9  ⊢ ‖rexp A * (c n * q ^ n)‖ ≤ |c n| * rexp (-q)
  have : q^n ≤ exp q^8 := (pow_le_pow_right₀ (by linarith) (by simp at m; omega : n ≤ 8)).trans (pow_le_pow_left₀ (by linarith) (by linarith [add_one_le_exp q]) 8)
  rw [mul_left_comm]; refine norm_mul_le_of_le le_rfl ?_
  --> ⊢ ‖rexp A * q ^ n‖ ≤ rexp (-q)
  rw [norm_of_nonneg (by positivity)]; refine (mul_le_mul_of_nonneg_left this (exp_pos _).le).trans ?_
  --> ⊢ rexp A * rexp q ^ 8 ≤ rexp (-q)
  rw [←exp_nat_mul,←exp_add,exp_le_exp]; push_cast; /-> ⊢ A + 8 * q ≤ -q -/ linarith
lemma tP (c) : Tendsto (fun q => PP q*pv c q) atTop (𝓝 0) := squeeze_zero_norm' ((eventually_ge_atTop 1000).mono fun q h => tail h (tails h).1 c) (by simpa using tendsto_exp_neg_atTop_nhds_zero.const_mul _)
lemma tE (c) : Tendsto (fun q => EE q*pv c q) atTop (𝓝 0) := squeeze_zero_norm' ((eventually_ge_atTop 1000).mono fun q h => tail h (tails h).2 c) (by simpa using tendsto_exp_neg_atTop_nhds_zero.const_mul _)
lemma tP1 : Tendsto PP atTop (𝓝 0) := by simpa [pv] using tP fun k => if k=0 then 1 else 0
lemma tE1 : Tendsto EE atTop (𝓝 0) := by simpa [pv] using tE fun k => if k=0 then 1 else 0
lemma bdd {f : ℝ → ℝ} {a l : ℝ} (p : 0<a) (t : Tendsto f atTop (𝓝 l)) (c : ∀ q, q ≠ 0 → ContinuousAt f q) : ∃ M, ∀ q, a ≤ q → f q ≤ M := by
  obtain ⟨b,h⟩ := eventually_atTop.1 (t.eventually_le_const (lt_add_one l))
  --> b : ℝ;  h : ∀ (b_1 : ℝ), b ≤ b_1 → f b_1 ≤ l + 1
  obtain ⟨M,m⟩ := (isCompact_Icc (a:=a) (b:=b)).bddAbove_image fun q k => (c q (p.trans_le k.1).ne').continuousWithinAt
  --> M : ℝ;  m : M ∈ upperBounds (f '' Icc a b)
  exact ⟨max M (l+1),fun q k => le_max_iff.2 ((le_total q b).imp (fun e => m ⟨q,⟨k,e⟩,rfl⟩) (h q))⟩
lemma pv_bd (c : ℕ → ℝ) {l h q : ℝ} (p : 0 ≤ l) (b : l ≤ q ∧ q ≤ h) : ∑ k ∈ Finset.range 9, ml (c k) (l^k) (h^k) ≤ pv c q ∧ pv c q ≤ -∑ k ∈ Finset.range 9, ml (-c k) (l^k) (h^k) := by
  have this (c : ℕ → ℝ) : ∑ k ∈ Finset.range 9, ml (c k) (l^k) (h^k) ≤ pv c q := Finset.sum_le_sum fun k _ => ml_le le_rfl (pow_nonneg (p.trans b.1) _) ⟨pow_le_pow_left₀ p b.1 k,pow_le_pow_left₀ (p.trans b.1) b.2 k⟩
  exact ⟨this c,le_neg.1 ((this (-c ·)).trans (by simp [pv]))⟩
def mm (q : ℝ) (y : Space) := min tt √(Fq q*oo y)
def WM (q s U : ℝ) (y : Space) := 1/(1+EE q)^2*((1+Fq q)*vv y+Fq q*U+(s+(2*tt*mm q y-mm q y^2)-mu+W0 q))
lemma WM_out {q s U : ℝ} {y} (h : 1000 ≤ q) (k : 1270 ≤ ‖y‖) (a : -0.0004 ≤ s) (b : -20 ≤ U) (m : mu< -1) (t : 0<tt) : 0 ≤ WM q s U y := by
  refine mul_nonneg (by positivity) ?_
  --> ⊢ 0 ≤ (1 + Fq q) * vv y + Fq q * U + (s + (2 * tt * mm q y - mm q y ^ 2) - mu + W0 q)
  have q0 : 0<q := by linarith
  have e : exp (-q) ≤ (2^40)⁻¹ := by rw [exp_neg]; /-> ⊢ (rexp q)⁻¹ ≤ (2 ^ 40)⁻¹ -/ exact inv_anti₀ (by norm_num) ((pow_le_pow_left₀ (by norm_num) exp_one_gt_two.le 40).trans (by simp; /-> ⊢ 40 ≤ q -/ linarith))
  have T {A} (k : A ≤ -9*q) (c : ℕ → ℝ) (s : ∑ k ∈ Finset.range 9, |c k| ≤ 10^8) : |exp A*pv c q| ≤ 0.001 := (tail h k c).trans ((mul_le_mul s e (exp_pos _).le (by norm_num)).trans (by norm_num))
  have p1 : PP q ≤ exp (-q) := exp_le_exp.2 (by linarith [tails h])
  have p2 : EE q ≤ exp (-q) := exp_le_exp.2 (by linarith [tails h])
  have p3 : PP q/q ≤ PP q := div_le_self (exp_pos _).le (by linarith)
  have p4 : 0<EE q := exp_pos _
  have f : Fq q ≤ 0.01 := by have := p2.trans e; unfold Fq; /-> this : EE q ≤ (2 ^ 40)⁻¹  ⊢ PP q / q + ((1 + EE q) ^ 2 - 1) ≤ 1e-2 -/ nlinarith only [p1,this,p3,p4,e]
  have w : -0.01 ≤ W0 q := by
    obtain ⟨a,_⟩ := abs_le.1 (T (tails h).1 cW (by pvs)); obtain ⟨b,c⟩ := abs_le.1 (T (tails h).2 cG1 (by pvs))
    --> a : -1e-3 ≤ rexp (pv cA q) * pv cW q;  right✝ : rexp (pv cA q) * pv cW q ≤ 1e-3
    --> b : -1e-3 ≤ rexp (pv cG q) * pv cG1 q;  c : rexp (pv cG q) * pv cG1 q ≤ 1e-3
    unfold W0 PP EE; /-> ⊢ -1e-2 ≤ rexp (pv cA q) * pv cW q * q⁻¹ - (rexp (pv cG q) * pv cG1 q) ^ 2 / 2 -/ nlinarith only [a,b,c,inv_pos.2 q0,inv_le_one_of_one_le₀ (by linarith : 1 ≤ q)]
  have m0 : 0 ≤ mm q y := le_min t.le (sqrt_nonneg _)
  have m1 : mm q y ≤ tt := min_le_left _ _
  nlinarith only [f,w,m0,m1,a,b,m,vv_out k,Fq_nn q0]
lemma Pt.am {xl xh yl yh σ ξ η q s U sc u : ℝ} {y : Space} (P : Pt xl xh yl yh σ ξ η y) (h : 1 ≤ xl) (q0 : 0<q) (q1 : ‖y‖ ≤ q) (q2 : q ≤ ‖y‖+0.000001) (hs : sc ≤ s) (hu : u ≤ U) (ok : -100000<AM sc u xl xh yl yh) : AM sc u xl xh yl yh ≤ JJ ξ η*WM q s U y := by
  revert ok; unfold AM; extract_lets lo hi jl jh Pl Ph el eh g1 N m rest
  --> lo hi jl jh Pl Ph el eh g1 N m rest : ℝ
  --> ⊢ (-100000 < if 1e-5 < lo ∨ 0 < N then ml ((if 1e-5 < lo then ml N (1 / hi) (1 / lo) else N / hi) + ml rest jl jh) (1 / (1 + eh) ^ 2) (1 / (1 + el) ^ 2) - 30.576 * xh else -100000) → (if 1e-5 < lo ∨ 0 < N then ml ((if 1e-5 < lo then ml N (1 / hi) (1 / lo) else N / hi) + ml rest jl jh) (1 / (1 + eh) ^ 2) (1 / (1 + el) ^ 2) - 30.576 * xh else -100000) ≤ JJ ξ η * WM q s U y
  by_cases c : 0.00001<lo ∨ 0<N; swap; /-> c : ¬(1e-5 < lo ∨ 0 < N) -/ simp [c]
  --> c : 1e-5 < lo ∨ 0 < N
  rw [if_pos c]; intro _
  --> ok✝ : -100000 < ml ((if 1e-5 < lo then ml N (1 / hi) (1 / lo) else N / hi) + ml rest jl jh) (1 / (1 + eh) ^ 2) (1 / (1 + el) ^ 2) - 30.576 * xh
  --> ⊢ … ≤ JJ ξ η * WM q s U y
  have l0 : 0 ≤ lo := by unfold lo rl; /-> ⊢ 0 ≤ 1.274 * √(xl ^ 2 + al yl yh ^ 2 - 1) -/ positivity
  have b : lo ≤ q ∧ q ≤ hi := ⟨(P.n h).1.trans q1,by unfold hi; /-> ⊢ q ≤ rh xl xh yl yh + 1e-6 -/ linarith [P.n h]⟩
  have B := fun c => pv_bd c l0 b
  --> B : ∀ (c : ℕ → ℝ), ∑ k ∈ Finset.range 9, ml (c k) (lo ^ k) (hi ^ k) ≤ pv c q ∧ pv c q ≤ -∑ k ∈ Finset.range 9, ml (-c k) (lo ^ k) (hi ^ k)
  have p : Pl ≤ PP q ∧ PP q ≤ Ph := (B cA).imp exp_le_exp.2 exp_le_exp.2
  have e : el ≤ EE q ∧ EE q ≤ eh := (B cG).imp exp_le_exp.2 exp_le_exp.2
  have e0 : 0<el := exp_pos _
  have E0 : 0<EE q := exp_pos _
  have e2 : (1+el)^2 ≤ (1+EE q)^2 ∧ (1+EE q)^2 ≤ (1+eh)^2 := by constructor <;> nlinarith only [e.1,e.2,e0]
  have g : (EE q*pv cG1 q)^2 ≤ g1^2 := by
    rw [←sq_abs]; refine pow_le_pow_left₀ (abs_nonneg _) ?_ 2
    --> ⊢ |EE q * pv cG1 q| ≤ g1
    rw [abs_mul,abs_of_pos E0]; /-> ⊢ EE q * |pv cG1 q| ≤ g1 -/ exact mul_le_mul e.2 (abs_le'.2 ⟨le_max_of_le_right (B cG1).2,le_max_of_le_left (neg_le_neg (B cG1).1)⟩) (abs_nonneg _) (exp_pos _).le
  have n : N ≤ ((pv cW q+U)*JJ ξ η-30.576*ξ)*PP q := ml_le (sub_le_sub (ml_le (add_le_add (B cW).1 hu) P.j0.le (P.j h)) (by linarith only [P.x])) (exp_pos _).le p
  have m1 : m ≤ mm q y := min_le_min le_rfl (sqrt_le_sqrt (mul_le_mul (add_le_add (div_le_div₀ (exp_pos _).le p.1 q0 b.2) (sub_le_sub_right e2.1 _)) (om_mono l0 (abs_nonneg _) (P.n h).1 (P.n h).2 (P.w h).2) (om_nn ..) (Fq_nn q0)))
  have m2 : mm q y ≤ tt := min_le_left _ _
  have r : rest ≤ U*((1+EE q)^2-1)-(EE q*pv cG1 q)^2/2+s+(2*tt*mm q y-mm q y^2)-mu := by
    have := ml_le hu (E2_nn q) ⟨sub_le_sub_right e2.1 1,sub_le_sub_right e2.2 1⟩
    --> this : ml u ((1 + el) ^ 2 - 1) ((1 + eh) ^ 2 - 1) ≤ U * ((1 + EE q) ^ 2 - 1)
    unfold rest; /-> ⊢ ml u ((1 + el) ^ 2 - 1) ((1 + eh) ^ 2 - 1) - g1 ^ 2 / 2 + sc + (2 * tt * m - m ^ 2) - mu ≤ … -/ linarith only [this,g,hs,mul_nonneg (sub_nonneg.2 m1) (sub_nonneg.2 m2),sq_nonneg (m-mm q y)]
  have n2 : (if 0.00001<lo then ml N (1/hi) (1/lo) else N/hi) ≤ ((pv cW q+U)*JJ ξ η-30.576*ξ)*PP q*(1/q) := by
    split_ifs with k
    --> k : 1e-5 < lo  ⊢ ml N (1 / hi) (1 / lo) ≤ ((pv cW q + U) * JJ ξ η - 30.576 * ξ) * PP q * (1 / q)
    · exact ml_le n (by positivity) ⟨one_div_le_one_div_of_le q0 b.2,one_div_le_one_div_of_le (by linarith only [k]) b.1⟩
    --> k : ¬1e-5 < lo  ⊢ N / hi ≤ ((pv cW q + U) * JJ ξ η - 30.576 * ξ) * PP q * (1 / q)
    · rw [mul_one_div]; /-> ⊢ N / hi ≤ ((pv cW q + U) * JJ ξ η - 30.576 * ξ) * PP q / q -/ exact div_le_div₀ ((c.resolve_left k).le.trans n) n q0 b.2
  refine (sub_le_sub (ml_le (Y:=1/(1+EE q)^2) (add_le_add n2 (ml_le r P.j0.le (P.j h))) (by positivity) ⟨one_div_le_one_div_of_le (by positivity) e2.2,one_div_le_one_div_of_le (by positivity) e2.1⟩) (by linarith only [P.x] : 30.576*ξ ≤ 30.576*xh)).trans_eq ?_
  --> ⊢ (((pv cW q + U) * JJ ξ η - 30.576 * ξ) * PP q * (1 / q) + (U * ((1 + EE q) ^ 2 - 1) - (EE q * pv cG1 q) ^ 2 / 2 + s + (2 * tt * mm q y - mm q y ^ 2) - mu) * JJ ξ η) * (1 / (1 + EE q) ^ 2) - 30.576 * ξ = JJ ξ η * WM q s U y
  rw [show 30.576*ξ= -(JJ ξ η*vv y) by linarith only [P.v],WM,W0,Fq]; field_simp; /-> ⊢ JJ ξ η * ((pv cW q + U - -vv y) * PP q * 2 + q * (U * ((1 + EE q) ^ 2 - 1) * 2 - EE q ^ 2 * pv cG1 q ^ 2 + 2 * s + 2 * mm q y * (2 * tt - mm q y) - 2 * mu) - -(vv y * q * (1 + EE q) ^ 2 * 2)) = JJ ξ η * (2 * (vv y * (q + (PP q + q * ((1 + EE q) ^ 2 - 1))) + U * (PP q + q * ((1 + EE q) ^ 2 - 1))) + (q * 2 * (s + mm q y * (2 * tt - mm q y) - mu) + (pv cW q * PP q * 2 - q * EE q ^ 2 * pv cG1 q ^ 2))) -/ ring
def qq (a : ℝ) (y : Space) := √(‖y‖^2+a^2)
lemma qq_sq (a y) : qq a y^2=‖y‖^2+a^2 := sq_sqrt (by positivity)
lemma qq_ge (a y) : ‖y‖ ≤ qq a y := le_sqrt_of_sq_le (by nlinarith)
section
variable {a : ℝ} (h : 0<a)
include h
lemma qq_p (y) : 0<qq a y := by unfold qq; positivity
lemma qq_sm : ContDiff ℝ ∞ (qq a) := ((contDiff_norm_sq ℝ).add contDiff_const).sqrt fun y => by positivity
lemma qq_d (y : Space) (k) : HD (qq a) y (ee k) (y k/qq a y) := by
  have := HD.nsq 0 y k; simp only [sub_zero,PiLp.zero_apply] at this
  --> this : HD (fun y => ‖y‖ ^ 2) y (ee k) (2 * y.ofLp k)
  exact ((this.add (HD.const (a^2))).comp (hasDerivAt_sqrt (by positivity))).cg (by unfold qq; /-> ⊢ 1 / (2 * √(‖y‖ ^ 2 + a ^ 2)) * (2 * y.ofLp k + 0) = y.ofLp k / √(‖y‖ ^ 2 + a ^ 2) -/ ring)
lemma F_sm : ContDiff ℝ ∞ fun y => Fq (qq a y) := by
  have := qq_sm h; unfold Fq PP EE; /-> this : ContDiff ℝ ∞ (qq a)  ⊢ ContDiff ℝ ∞ fun y => rexp (pv cA (qq a y)) / qq a y + ((1 + rexp (pv cG (qq a y))) ^ 2 - 1) -/ exact .add (.div (by fun_prop) this fun y => (qq_p h y).ne') (by fun_prop)
lemma g_sm : ContDiff ℝ ∞ fun y => 1+EE (qq a y) := by have := qq_sm h; unfold EE; /-> this : ContDiff ℝ ∞ (qq a)  ⊢ ContDiff ℝ ∞ fun y => 1 + rexp (pv cG (qq a y)) -/ fun_prop
lemma F_d (k y) : pd (fun y => Fq (qq a y)) k y=F1 (qq a y)*(y k/qq a y) := ((qq_d h y k).comp (Fq_d (qq_p h y))).eq
lemma F_bd : ∃ M, ∀ y, Fq (qq a y) ≤ M ∧ ∀ k, pd (fun y => Fq (qq a y)) k y^2 ≤ M := by
  have i := tendsto_inv_atTop_zero (𝕜:=ℝ)
  --> i : Tendsto (fun r => r⁻¹) atTop (𝓝 0)
  obtain ⟨M,m⟩ := bdd (f:=Fq) h ((tP1.mul i).add (((tE1.const_add 1).pow 2).sub_const 1)) fun q n => by unfold Fq PP EE; /-> q : ℝ;  n : q ≠ 0  ⊢ ContinuousAt (fun q => rexp (pv cA q) / q + ((1 + rexp (pv cG q)) ^ 2 - 1)) q -/ fun_prop (disch:=assumption)
  --> M : ℝ;  m : ∀ (q : ℝ), a ≤ q → Fq q ≤ M
  obtain ⟨N,n⟩ := bdd (f:=fun q => F1 q^2) h (((((tP cA1).mul i).sub (tP1.mul (i.pow 2))).add (((tE1.const_add 1).const_mul 2).mul (tE cG1))).pow 2) fun q n => by unfold F1 PP EE; /-> q : ℝ;  n : q ≠ 0  ⊢ ContinuousAt (fun q => (rexp (pv cA q) * pv cA1 q * q⁻¹ - rexp (pv cA q) * q⁻¹ ^ 2 + 2 * (1 + rexp (pv cG q)) * (rexp (pv cG q) * pv cG1 q)) ^ 2) q -/ fun_prop (disch:=assumption)
  --> N : ℝ;  n : ∀ (q : ℝ), a ≤ q → F1 q ^ 2 ≤ N
  refine ⟨max M N,fun y => ?_⟩
  --> y : Space  ⊢ Fq (qq a y) ≤ max M N ∧ ∀ (k : Fin 3), pd (fun y => Fq (qq a y)) k y ^ 2 ≤ max M N
  have b : a ≤ qq a y := le_sqrt_of_sq_le (by nlinarith)
  refine ⟨le_max_of_le_left (m _ b),fun k => le_max_of_le_right (le_trans ?_ (n _ b))⟩
  --> k : Fin 3  ⊢ pd (fun y => Fq (qq a y)) k y ^ 2 ≤ F1 (qq a y) ^ 2
  rw [F_d h,mul_pow,div_pow]; /-> ⊢ F1 (qq a y) ^ 2 * (y.ofLp k ^ 2 / qq a y ^ 2) ≤ F1 (qq a y) ^ 2 -/ exact mul_le_of_le_one_right (sq_nonneg _) (div_le_one_of_le₀ (sq_le_sq.2 ((PiLp.norm_apply_le y k).trans ((qq_ge a y).trans (le_abs_self _)))) (sq_nonneg _))
lemma radial {V W u : Space → ℝ} (S : Sm u) (lV : LI V) (lW : LI W) (e : ∀ y, W y*(1+EE (qq a y))^2 ≤ V y+W0 (qq a y)-a^2*(3*(PP (qq a y)*pv cY (qq a y))*(qq a y)⁻¹^5+W0 (qq a y)*(qq a y)⁻¹^2)) :
    ∫ y, (∑ k, pd (fun y => (1+EE (qq a y))*u y) k y^2)/2+W y*((1+EE (qq a y))*u y)^2 ≤ ∫ y, dens (fun y => Fq (qq a y)) V y (u y) fun k => pd u k y := by
  have T := S.mul (g_sm h)
  --> T : Sm fun x => (1 + EE (qq a x)) * u x
  let Y (k : Fin 3) (y : Space) := PP (qq a y)*pv cY (qq a y)/qq a y^3*y k*u y*u y
  have sY (k) : Sm (Y k) := S.mul (by have := qq_sm h; unfold PP; /-> k : Fin 3;  this : ContDiff ℝ ∞ (qq a)  ⊢ ContDiff ℝ ∞ fun y => rexp (pv cA (qq a y)) * pv cY (qq a y) / qq a y ^ 3 * y.ofLp k * u y -/ exact .mul (.mul (.div (by fun_prop) (by fun_prop) fun y => (pow_pos (qq_p h y) 3).ne') (by fun_prop)) S.d)
  have Z (k) : HI volume (pd (Y k) k) 0 := ibp0 (fun y => HD.of (sY k).d y _) ((sY k).int (sY k).c (by simp+contextual)) ((sY k).int ((sY k).dc _) (by simp+contextual [pd]))
  have I : Integrable fun y => dens (fun y => Fq (qq a y)) V y (u y) fun k => pd u k y := by
    have this (F) (d : ContDiff ℝ ∞ F) : Integrable fun y => dens F V y (u y) fun k => pd u k y := Integrable.add (S.int (by have := d.continuous; have := pd_cont d; have := pd_cont S.d; have := S.c; fun_prop) (by simp+contextual [pd])) (S.i2 lV)
    exact this _ (F_sm h)
  refine le_trans (by simp) (((T.ip.hi.add (T.i2 lW).hi).i.hi.add (HI.fsum Z)).le I.hi fun y => ?_)
  --> y : Space
  --> ⊢ (∑ k, pd (fun x => (1 + EE (qq a x)) * u x) k y ^ 2) / 2 + W y * ((1 + EE (qq a y)) * u y) ^ 2 + ∑ i, pd (Y i) i y ≤ …
  have p := qq_p h y
  --> p : 0 < qq a y
  have D1 (k) : pd (fun y => (1+EE (qq a y))*u y) k y=_ := (((qq_d h y k).comp ((EE_d _).const_add 1)).mul (show HD u y _ (pd u k y) from HD.of S.d y _)).eq
  --> D1 : ∀ (k : Fin 3), pd (fun y => (1 + EE (qq a y)) * u y) k y = EE (qq a y) * pv cG1 (qq a y) * (y.ofLp k / qq a y) * u y + (1 + EE (qq a y)) * pd u k y
  have D2 (k) : pd (Y k) k y=_ := (((((qq_d h y k).comp ((Y_d _).fun_div (hasDerivAt_pow 3 _) (pow_pos p 3).ne')).mul (HD.co y k)).mul (show HD u y _ (pd u k y) from HD.of S.d y _)).mul (show HD u y _ (pd u k y) from HD.of S.d y _)).eq
  have N := add_nonneg (mul_nonneg (sub_nonneg.2 (e y)) (sq_nonneg (u y))) (show 0 ≤ PP (qq a y)/qq a y/2*∑ k, (pd u k y-pv cB (qq a y)*u y*y k)^2 by unfold PP; /-> ⊢ 0 ≤ rexp (pv cA (qq a y)) / qq a y / 2 * ∑ k, (pd u k y - pv cB (qq a y) * u y * y.ofLp k) ^ 2 -/ positivity)
  --> N : 0 ≤ (V y + W0 (qq a y) - a ^ 2 * (3 * (PP (qq a y) * pv cY (qq a y)) * (qq a y)⁻¹ ^ 5 + W0 (qq a y) * (qq a y)⁻¹ ^ 2) - W y * (1 + EE (qq a y)) ^ 2) * u y ^ 2 + PP (qq a y) / qq a y / 2 * ∑ k, (pd u k y - pv cB (qq a y) * u y * y.ofLp k) ^ 2
  refine (le_add_of_nonneg_right N).trans_eq ?_
  --> ⊢ … + ((V y + W0 (qq a y) - a ^ 2 * (3 * (PP (qq a y) * pv cY (qq a y)) * (qq a y)⁻¹ ^ 5 + W0 (qq a y) * (qq a y)⁻¹ ^ 2) - W y * (1 + EE (qq a y)) ^ 2) * u y ^ 2 + PP (qq a y) / qq a y / 2 * ∑ k, (pd u k y - pv cB (qq a y) * u y * y.ofLp k) ^ 2) = …
  rw [show a^2=qq a y^2-‖y‖^2 by rw [qq_sq]; /-> ⊢ a ^ 2 = ‖y‖ ^ 2 + a ^ 2 - ‖y‖ ^ 2 -/ ring]
  --> ⊢ … + ((V y + W0 (qq a y) - (qq a y ^ 2 - ‖y‖ ^ 2) * … - W y * (1 + EE (qq a y)) ^ 2) * u y ^ 2 + …) = …
  simp only [dens,D1,D2,F_d h,nsq]; simp only [Fin.sum_univ_three,Fq,F1,W0,Nat.cast_ofNat,Nat.add_one_sub_one]
  simp only [show ∀ q, pv cY q=(q*pv cA1 q-1)/4+q^2*pv cB q/2 by intro q; pvs; /-> q : ℝ  ⊢ -(1 / 4) + -(5761 / 4000 * q) + -(4569 / 400 * q ^ 2) + 13173 / 2000 * q ^ 3 + -(10073 / 250 * q ^ 4) = (q * (-(5761 / 1000) + -(4274 / 125 * q) + -(17344 / 125 * q ^ 3)) - 1) / 4 + q ^ 2 * (-(5749 / 1000) + 13173 / 1000 * q + -(1401 / 125 * q ^ 2)) / 2 -/ ring]
  field_simp; ring
end
lemma spike_bd {κ : ℝ} (h : κ<π*exp (cA 0)) : ∃ M, ∀ q>0, (3*κ/(4*π)+3*(PP q*pv cY q))*q⁻¹^5+W0 q*q⁻¹^2 ≤ M := by
  have c : Continuous fun q => 3*κ/(4*π)+3*(PP q*pv cY q)+q^2*(PP q*pv cW q-q*(EE q*pv cG1 q)^2/2) := by unfold PP EE; /-> ⊢ Continuous fun q => 3 * κ / (4 * π) + 3 * (rexp (pv cA q) * pv cY q) + q ^ 2 * (rexp (pv cA q) * pv cW q - q * (rexp (pv cG q) * pv cG1 q) ^ 2 / 2) -/ fun_prop
  have z (c) : pv c 0=c 0 := by simp [pv,Finset.sum_range_succ]
  obtain ⟨d,d0,b⟩ := Metric.eventually_nhds_iff.1 ((c.tendsto 0).eventually_lt_const (u:=0) (by
    --> ⊢ 3 * κ / (4 * π) + 3 * (PP 0 * pv cY 0) + 0 ^ 2 * (PP 0 * pv cW 0 - 0 * (EE 0 * pv cG1 0) ^ 2 / 2) < 0
    have : 3*κ/(4*π)<3/4*exp (cA 0) := by rw [div_lt_iff₀ (by positivity)]; /-> ⊢ 3 * κ < 3 / 4 * rexp (cA 0) * (4 * π) -/ linarith
    simp only [PP,z]; norm_num [cY]; /-> ⊢ 3 * κ / (4 * π) < 3 * (rexp (cA 0) * (1 / 4)) -/ linarith))
  --> d : ℝ;  d0 : d > 0
  --> b : ∀ ⦃y : ℝ⦄, dist y 0 < d → 3 * κ / (4 * π) + 3 * (PP y * pv cY y) + y ^ 2 * (PP y * pv cW y - y * (EE y * pv cG1 y) ^ 2 / 2) < 0
  have i := tendsto_inv_atTop_zero (𝕜:=ℝ)
  --> i : Tendsto (fun r => r⁻¹) atTop (𝓝 0)
  obtain ⟨M,m⟩ := bdd d0 (((((tP cY).const_mul 3).const_add (3*κ/(4*π))).mul (i.pow 5)).add ((((tP cW).mul i).sub (((tE cG1).pow 2).div_const 2)).mul (i.pow 2))) fun q n => by unfold PP EE; /-> q : ℝ;  n : q ≠ 0  ⊢ ContinuousAt (fun x => (3 * κ / (4 * π) + 3 * (rexp (pv cA x) * pv cY x)) * x⁻¹ ^ 5 + (rexp (pv cA x) * pv cW x * x⁻¹ - (rexp (pv cG x) * pv cG1 x) ^ 2 / 2) * x⁻¹ ^ 2) q -/ fun_prop (disch:=assumption)
  --> M : ℝ
  --> m : ∀ (q : ℝ), d ≤ q → (3 * κ / (4 * π) + 3 * (PP q * pv cY q)) * q⁻¹ ^ 5 + (PP q * pv cW q * q⁻¹ - (EE q * pv cG1 q) ^ 2 / 2) * q⁻¹ ^ 2 ≤ M
  refine ⟨max M 0,fun q p => le_max_iff.2 ((le_or_gt d q).imp (m q) fun k => ?_)⟩
  --> q : ℝ;  p : q > 0;  k : q < d
  --> ⊢ (3 * κ / (4 * π) + 3 * (PP q * pv cY q)) * q⁻¹ ^ 5 + W0 q * q⁻¹ ^ 2 ≤ 0
  refine le_trans (le_of_eq ?_) (div_neg_of_neg_of_pos (@b q (by simpa [abs_of_pos p])) (pow_pos p 5)).le
  --> ⊢ … = (3 * κ / (4 * π) + 3 * (PP q * pv cY q) + q ^ 2 * (PP q * pv cW q - q * (EE q * pv cG1 q) ^ 2 / 2)) / q ^ 5
  unfold W0; /-> ⊢ … + (PP q * pv cW q * q⁻¹ - (EE q * pv cG1 q) ^ 2 / 2) * q⁻¹ ^ 2 = … -/ field_simp
end
end
section
open MeasureTheory Real Set Filter Topology
open scoped ContDiff
noncomputable section
open Numerics hiding erf
def Fcx : Fr := ⟨cxN,cxK,cxL,cx,fun k i => cxe k (i/rc),cxd,cxA,cxB⟩
def Fcy : Fr := ⟨cyN,cyK,cyL,cy,fun k i => cye k (i/rc),cyd,cyA,cyB⟩
def Fmx : Fr := ⟨mxN,mxK,mxL,mx,fun k i => mxe k (i/rm),mxd,mxA,mxB⟩
def Fmy : Fr := ⟨myN,myK,myL,my,fun k i => mye k (i/rm),myd,myA,myB⟩
def gr2 (F G : Fr) (n m r : ℕ) (e f w : Ce) (l l' k k' : ℕ) : ℝ := if l ≤ l' ∧ k ≤ k' then ∑ i ∈ rg n, e k i*e k' i*(if l ≤ l' then ∑ j ∈ rg m, f l j*f l' j*∑ s ∈ rg r, ∑ t ∈ rg r, F.h (i*r+s)*G.h (j*r+t)*w (i*r+s) (j*r+t) else 0) else 0
lemma gram_eq (F G : Fr) (n m r : ℕ) (e f w : Ce) (h1 : F.n=n*r) (h2 : G.n=m*r) (h3 : F.e=fun k i => e k (i/r)) (h4 : G.e=fun k i => f k (i/r)) :
    gram F G w=fun a c => gr2 F G n m r e f w (min (a%G.K) (c%G.K)) (max (a%G.K) (c%G.K)) (min (a/G.K) (c/G.K)) (max (a/G.K) (c/G.K)) := by
  funext a c
  --> a c : ℕ  ⊢ gram F G w a c = …
  have this (e : Ce) (a b i) : e (min a b) i*e (max a b) i=e a i*e b i := fn_min_mul_fn_max (e · i) a b
  simp only [gr2,min_le_max,and_self,if_true,this,gram,h1,h2,sum_blk,Finset.mul_sum]
  --> ⊢ ∑ i ∈ rg n, ∑ s ∈ rg r, ∑ x ∈ rg m, ∑ i_1 ∈ rg r, F.h (i * r + s) * (G.h (x * r + i_1) * (Eb F G a (i * r + s) (x * r + i_1) * Eb F G c (i * r + s) (x * r + i_1) * w (i * r + s) (x * r + i_1))) = ∑ x ∈ rg n, ∑ x_1 ∈ rg m, ∑ x_2 ∈ rg r, ∑ i ∈ rg r, e (a / G.K) x * e (c / G.K) x * (f (a % G.K) x_1 * f (c % G.K) x_1 * (F.h (x * r + x_2) * G.h (x_1 * r + i) * w (x * r + x_2) (x_1 * r + i)))
  refine Finset.sum_congr rfl fun i _ => ?_
  --> i : ℕ;  x✝ : i ∈ rg n
  --> ⊢ … = ∑ x ∈ rg m, ∑ x_1 ∈ rg r, ∑ i_1 ∈ rg r, e (a / G.K) i * e (c / G.K) i * (f (a % G.K) x * f (c % G.K) x * (F.h (i * r + x_1) * G.h (x * r + i_1) * w (i * r + x_1) (x * r + i_1)))
  rw [Finset.sum_comm]; refine Finset.sum_congr rfl fun j _ => Finset.sum_congr rfl fun s p => Finset.sum_congr rfl fun t q => ?_
  --> j : ℕ;  x✝ : j ∈ rg m;  s : ℕ;  p : s ∈ rg r;  t : ℕ;  q : t ∈ rg r
  --> ⊢ F.h (i * r + s) * (G.h (j * r + t) * (Eb F G a (i * r + s) (j * r + t) * Eb F G c (i * r + s) (j * r + t) * w (i * r + s) (j * r + t))) = e (a / G.K) i * e (c / G.K) i * (f (a % G.K) j * f (c % G.K) j * (F.h (i * r + s) * G.h (j * r + t) * w (i * r + s) (j * r + t)))
  simp only [Eb,h3,h4,blk p,blk q]; /-> ⊢ F.h (i * r + s) * (G.h (j * r + t) * (e (a / G.K) i * f (a % G.K) j * (e (c / G.K) i * f (c % G.K) j) * w (i * r + s) (j * r + t))) = … -/ ring
def gramc (w) := gram_eq Fcx Fcy cxn cyn rc cxe cye w rfl rfl rfl rfl
def gramm (w) := gram_eq Fmx Fmy mxn myn rm mxe mye w rfl rfl rfl rfl
structure Fa : Prop where
  t : ∀ E, GS sp E → E ≤ EU
  b : ∀ b<nB+1, BG b
  gc : Gr Fcx Fcy
  gm : Gr Fmx Fmy
  c : ∀ b<nB, ∀ u<2, ∀ v<2, ∀ m<3, (∀ i<cxN, ∀ j<cyN, 0<cV b u v m i j) ∧ Sec.ok cK (cnY b u v m) cD (cS b u v m) (cYY b u v m)
  m : ∀ m<3, (∀ i < mxN, ∀ j < myN, 0 < mV m i j) ∧ Sec.ok mK (mnY m) mD (mS m) (mYY m)
  u : ∀ b<nB, 0<th b ∧ th b<1 ∧ 0 ≤ box b 0 ∧ ∀ u<2, ∀ v<2, UU b (box b u) (box b (2+v)) ≤ th b*(-0.09-2*(ctr b u v 0+2*ctr b u v 1)-CB b-EU) ∧ cnY b u v 2=0
  l : mxL<100000
  mu1 : mu< -1
  t0 : 0<tt
  y : mnY 2=0
  f : EU+CB nB+tt^2-10*mu+2*(mtr 0+2*mtr 1)<(3.2398)*(π*exp (cA 0))
  z : 0<nB ∧ box 0 0 ≤ 0 ∧ 0 ≤ box 0 1 ∧ box 0 2 ≤ 0 ∧ 0 ≤ box 0 3
lemma fa (h : Facts) : Fa := by
  obtain ⟨h1,h2,h3,⟨a0,a1,a2,a3,a4,a5,a6,a7,a8,a9⟩,⟨b0,b1,b2,b3,b4,b5,b6,b7,b8,b9⟩,h6,h7,⟨c0,c1,c2,c3,c4,c5,c6,c7,c8,c9⟩,⟨d0,d1,d2,d3,d4,d5,d6,d7,d8,d9⟩,h10,h11,h12,⟨k1,k2,k3,k4,k5⟩,z,-⟩ := h
  --> h1 : ∀ p < nP, 0 < gw p;  h2 : ∀ a < 10, 0 < nr a
  --> h3 : ∀ b < nB + 1, ∀ n < bn b, 0 < bc b n ∧ 0 < bs b n;  a0 : cx 0 = 1;  a1 : cx cxN = 1000
  --> a2 : 0 < cxN;  a3 : 0 < cxL;  a4 : cxA 0 = 0;  a5 : cxA cxN = 0
  --> a6 : ∀ i < cxN + 1, cx i < cx (i + 1) ∧ 0 ≤ cxA i ∧ cxA i + cxB i ^ 2 ≤ |cx i ^ 2 - 1|
  --> a7 : ∀ i < cxN, (cxL + 1) * cxh i ^ 2 ≤ (cxB i + cxB (i + 1)) ^ 2
  --> a8 : psd cxK fun k l => (if k = l then 1 else 0) - ∑ i ∈ Finset.range cxN, cxh i * (cxe k (i / rc) * cxe l (i / rc))
  --> a9 : psd cxN fun i j => ((if i = j then 2 * cxA i / (cx (i + 1) - cx (i - 1)) + 2 * cxA (i + 1) / (cx (i + 1 + 1) - cx i) - cxL * cxh i else 0) - if i + 1 = j then 2 * (2 * cxA j / (cx (j + 1) - cx (j - 1))) else 0) + ∑ k ∈ Finset.range cxK, cxd k * (cxh i * cxe k (i / rc)) * (cxh j * cxe k (j / rc))
  --> b0 : cy 0 = -1;  b1 : cy cyN = 1;  b2 : 0 < cyN;  b3 : 0 < cyL;  b4 : cyA 0 = 0;  b5 : cyA cyN = 0
  --> b6 : ∀ i < cyN + 1, cy i < cy (i + 1) ∧ 0 ≤ cyA i ∧ cyA i + cyB i ^ 2 ≤ |cy i ^ 2 - 1|
  --> b7 : ∀ i < cyN, (cyL + 1) * cyh i ^ 2 ≤ (cyB i + cyB (i + 1)) ^ 2
  --> b8 : psd cyK fun k l => (if k = l then 1 else 0) - ∑ i ∈ Finset.range cyN, cyh i * (cye k (i / rc) * cye l (i / rc))
  --> b9 : psd cyN fun i j => ((if i = j then 2 * cyA i / (cy (i + 1) - cy (i - 1)) + 2 * cyA (i + 1) / (cy (i + 1 + 1) - cy i) - cyL * cyh i else 0) - if i + 1 = j then 2 * (2 * cyA j / (cy (j + 1) - cy (j - 1))) else 0) + ∑ k ∈ Finset.range cyK, cyd k * (cyh i * cye k (i / rc)) * (cyh j * cye k (j / rc))
  --> h6 : ∀ k < cxK, cxd k ≤ cyL ∧ cxe k 0 = 0
  --> h7 : ∀ b < nB, ∀ u < 2, ∀ v < 2, ∀ m < 3, (∀ i < cxN, ∀ j < cyN, 0 < cV b u v m i j) ∧ psd cK fun a c => (if a = c then cD a else 0) - ∑ k ∈ Finset.range (cnY b u v m), cYY b u v m k a * cYY b u v m k c - (cD a * cGN b u v m a c - ∑ k ∈ Finset.range (cnY b u v m), cYY b u v m k a * cYG b u v m k c)
  --> c0 : mx 0 = 1;  c1 : mx mxN = 1000;  c2 : 0 < mxN;  c3 : 0 < mxL;  c4 : mxA 0 = 0;  c5 : mxA mxN = 0
  --> c6 : ∀ i < mxN + 1, mx i < mx (i + 1) ∧ 0 ≤ mxA i ∧ mxA i + mxB i ^ 2 ≤ |mx i ^ 2 - 1|
  --> c7 : ∀ i < mxN, (mxL + 1) * mxh i ^ 2 ≤ (mxB i + mxB (i + 1)) ^ 2
  --> c8 : psd mxK fun k l => (if k = l then 1 else 0) - ∑ i ∈ Finset.range mxN, mxh i * (mxe k (i / rm) * mxe l (i / rm))
  --> c9 : psd mxN fun i j => ((if i = j then 2 * mxA i / (mx (i + 1) - mx (i - 1)) + 2 * mxA (i + 1) / (mx (i + 1 + 1) - mx i) - mxL * mxh i else 0) - if i + 1 = j then 2 * (2 * mxA j / (mx (j + 1) - mx (j - 1))) else 0) + ∑ k ∈ Finset.range mxK, mxd k * (mxh i * mxe k (i / rm)) * (mxh j * mxe k (j / rm))
  --> d0 : my 0 = -1;  d1 : my myN = 1;  d2 : 0 < myN;  d3 : 0 < myL;  d4 : myA 0 = 0;  d5 : myA myN = 0
  --> d6 : ∀ i < myN + 1, my i < my (i + 1) ∧ 0 ≤ myA i ∧ myA i + myB i ^ 2 ≤ |my i ^ 2 - 1|
  --> d7 : ∀ i < myN, (myL + 1) * myh i ^ 2 ≤ (myB i + myB (i + 1)) ^ 2
  --> d8 : psd myK fun k l => (if k = l then 1 else 0) - ∑ i ∈ Finset.range myN, myh i * (mye k (i / rm) * mye l (i / rm))
  --> d9 : psd myN fun i j => ((if i = j then 2 * myA i / (my (i + 1) - my (i - 1)) + 2 * myA (i + 1) / (my (i + 1 + 1) - my i) - myL * myh i else 0) - if i + 1 = j then 2 * (2 * myA j / (my (j + 1) - my (j - 1))) else 0) + ∑ k ∈ Finset.range myK, myd k * (myh i * mye k (i / rm)) * (myh j * mye k (j / rm))
  --> h10 : ∀ k < mxK, mxd k ≤ myL ∧ mxe k 0 = 0
  --> h11 : ∀ m < 3, (∀ i < mxN, ∀ j < myN, 0 < mV m i j) ∧ psd mK fun a c => (if a = c then mD a else 0) - ∑ k ∈ Finset.range (mnY m), mYY m k a * mYY m k c - (mD a * mGN m a c - ∑ k ∈ Finset.range (mnY m), mYY m k a * mYG m k c)
  --> h12 : ∀ b < nB, 0 < th b ∧ th b < 1 ∧ 0 ≤ box b 0 ∧ ∀ u < 2, ∀ v < 2, UU b (box b u) (box b (2 + v)) ≤ th b * (-9e-2 - 2 * (ctr b u v 0 + 2 * ctr b u v 1) - CB b - EU) ∧ cnY b u v 2 = 0
  --> k1 : mxL < 100000;  k2 : mu < -1;  k3 : 0 < tt;  k4 : mnY 2 = 0
  --> k5 : EU + CB nB + tt ^ 2 - 10 * mu + 2 * (mtr 0 + 2 * mtr 1) < 3.2398 * (π * rexp (cA 0))
  --> z : 0 < nB ∧ box 0 0 ≤ 0 ∧ 0 ≤ box 0 1 ∧ box 0 2 ≤ 0 ∧ 0 ≤ box 0 3
  exact ⟨fun _ => trial h1 h2,h3,⟨⟨⟨a2,a3,a4,a5,a6,a7,a8,a9⟩,a0,a1⟩,⟨⟨b2,b3,b4,b5,b6,b7,b8,b9⟩,b0,b1⟩,by simpa [Fcx,Fcy] using h6⟩,⟨⟨⟨c2,c3,c4,c5,c6,c7,c8,c9⟩,c0,c1⟩,⟨⟨d2,d3,d4,d5,d6,d7,d8,d9⟩,d0,d1⟩,by simpa [Fmx,Fmy] using h10⟩,h7,h11,h12,k1,k2,k3,k4,k5,z⟩
lemma seg {l h x : ℝ} (a : l ≤ x) (b : x ≤ h) : ∃ t, 0 ≤ t ∧ 0 ≤ 1-t ∧ x=t*l+(1-t)*h := by
  obtain ⟨s,t,p,q,e,k⟩ := Icc_subset_segment (𝕜:=ℝ) (show x ∈ Icc l h from ⟨a,b⟩)
  exact ⟨s,p,by linarith,by rw [←k,show 1-s=t by linarith]; rfl⟩
lemma AC1 {B j t k l h z p0 p1 z0 z1 a : ℝ} (a0 : 0 ≤ a) (a1 : 0 ≤ 1-a) (j0 : 0 ≤ j) (t0 : 0 ≤ t) (c) : a*(c+AC B j t k l z p0 p1 z0 z1)+(1-a)*(c+AC B j t k h z p0 p1 z0 z1) ≤ c+AC B j t k (a*l+(1-a)*h) z p0 p1 z0 z1 := by
  unfold AC; /-> ⊢ a * (c + (B + j * (1.5 * t + t ^ 3 * (l * p0 * k - ((l + p1) ^ 2 + max ((z - z0) ^ 2) ((z - z1) ^ 2)) / 2)))) + (1 - a) * (c + (B + j * (1.5 * t + t ^ 3 * (h * p0 * k - ((h + p1) ^ 2 + max ((z - z0) ^ 2) ((z - z1) ^ 2)) / 2)))) ≤ c + (B + j * (1.5 * t + t ^ 3 * ((a * l + (1 - a) * h) * p0 * k - ((a * l + (1 - a) * h + p1) ^ 2 + max ((z - z0) ^ 2) ((z - z1) ^ 2)) / 2))) -/ linarith only [show 0 ≤ j*t^3*a*(1-a)*(l-h)^2 by positivity]
lemma AC2 {B j t k l h p p0 p1 z0 z1 a : ℝ} (a0 : 0 ≤ a) (a1 : 0 ≤ 1-a) (j0 : 0 ≤ j) (t0 : 0 ≤ t) (c) : a*(c+AC B j t k p l p0 p1 z0 z1)+(1-a)*(c+AC B j t k p h p0 p1 z0 z1) ≤ c+AC B j t k p (a*l+(1-a)*h) p0 p1 z0 z1 := by
  have s (z) : (a*l+(1-a)*h-z)^2 ≤ a*(l-z)^2+(1-a)*(h-z)^2 := by linarith only [show 0 ≤ a*(1-a)*(l-h)^2 by positivity]
  have : max ((a*l+(1-a)*h-z0)^2) ((a*l+(1-a)*h-z1)^2) ≤ a*max ((l-z0)^2) ((l-z1)^2)+(1-a)*max ((h-z0)^2) ((h-z1)^2) := by
    apply max_le <;> refine (s _).trans ?_ <;> gcongr <;> simp
  unfold AC; /-> ⊢ a * (c + (B + j * (1.5 * t + t ^ 3 * (p * p0 * k - ((p + p1) ^ 2 + max ((l - z0) ^ 2) ((l - z1) ^ 2)) / 2)))) + (1 - a) * (c + (B + j * (1.5 * t + t ^ 3 * (p * p0 * k - ((p + p1) ^ 2 + max ((h - z0) ^ 2) ((h - z1) ^ 2)) / 2)))) ≤ c + (B + j * (1.5 * t + t ^ 3 * (p * p0 * k - ((p + p1) ^ 2 + max ((a * l + (1 - a) * h - z0) ^ 2) ((a * l + (1 - a) * h - z1) ^ 2)) / 2))) -/ linarith only [mul_le_mul_of_nonneg_left this (show 0 ≤ j*t^3 by positivity)]
lemma Be_ge (x y) {t : ℝ} (a : 0 ≤ t) (b : t ≤ 60) : 1.5*t-t^3*‖x-y‖^2/2 ≤ Be x y := by
  unfold Be; rcases le_total ‖x-y‖ 0.01 with h|h
  --> h : ‖x - y‖ ≤ 1e-2  ⊢ 1.5 * t - t ^ 3 * ‖x - y‖ ^ 2 / 2 ≤ 1 / max ‖x - y‖ 1e-2
  · rw [max_eq_right h]; norm_num; /-> ⊢ 3 / 2 * t ≤ 100 + t ^ 3 * ‖x - y‖ ^ 2 / 2 -/ linarith [show 0 ≤ t^3*‖x-y‖^2 by positivity]
  --> h : 1e-2 ≤ ‖x - y‖  ⊢ 1.5 * t - t ^ 3 * ‖x - y‖ ^ 2 / 2 ≤ 1 / max ‖x - y‖ 1e-2
  · rw [max_eq_left h,le_div_iff₀ (by linarith)]; /-> ⊢ (1.5 * t - t ^ 3 * ‖x - y‖ ^ 2 / 2) * ‖x - y‖ ≤ 1 -/ linarith [show 0 ≤ (t*‖x-y‖-1)^2*(t*‖x-y‖+2) by positivity]
def InB (b : ℕ) (x : Space) := box b 0 ≤ rho x ∧ rho x ≤ box b 1 ∧ box b 2 ≤ |x 2| ∧ |x 2| ≤ box b 3
lemma Fa.cond (H : Fa) {b x} (hb : b<nB) (I : InB b x) {n s} {ψ : Cf (n+1) → ℝ} (S : Sm ψ) (A : Anti s ψ) (hs : ∀ i, s i<2) :
    0 ≤ ∫ z, en (fun z => Cl z+((∑ j, (Be x (z j)-oo (z j))-UU b (rho x) |x 2|)/th b+0.01*(n+1)-0.09-EU)) ψ z := by
  obtain ⟨C⟩ := H.gc.ex
  --> C : Cx Fcx Fcy
  obtain ⟨t0,-,-,K⟩ := H.u b hb
  --> t0 : 0 < th b
  --> K : ∀ u < 2, ∀ v < 2, UU b (box b u) (box b (2 + v)) ≤ th b * (-9e-2 - 2 * (ctr b u v 0 + 2 * ctr b u v 1) - CB b - EU) ∧ cnY b u v 2 = 0
  have B := H.b b (by omega)
  --> B : BG b
  obtain ⟨p,p0,p1,pe⟩ := seg I.1 I.2.1; obtain ⟨q,q0,q1,qe⟩ := seg I.2.2.1 I.2.2.2
  --> p : ℝ;  p0 : 0 ≤ p;  p1 : 0 ≤ 1 - p;  pe : rho x = p * box b 0 + (1 - p) * box b 1;  q : ℝ
  --> q0 : 0 ≤ q;  q1 : 0 ≤ 1 - q;  qe : |x.ofLp 2| = q * box b 2 + (1 - q) * box b 3
  obtain ⟨σ,hσ,se⟩ : ∃ σ : ℝ, (σ=1 ∨ σ= -1) ∧ |x 2|=σ*x 2 := by rcases abs_choice (x 2) with h|h; /-> h : |x.ofLp 2| = x.ofLp 2 -/ exacts [⟨1,.inl rfl,by linarith⟩,⟨-1,.inr rfl,by linarith⟩]
  obtain ⟨θ,x0,x1⟩ := polar x
  --> θ : ℝ;  x0 : x.ofLp 0 = rho x * cos θ;  x1 : x.ofLp 1 = rho x * sin θ
  have r0 : 0 ≤ rho x := sqrt_nonneg _
  have g0 (i j) : 0 ≤ ctg b i j := le_min (by norm_num) (abs_nonneg _)
  have l0 (i j) : 0 ≤ cpl i j := by unfold cpl pl; /-> ⊢ 0 ≤ 1.274 * √((cx i ^ 2 - 1) * (1 - ah (cy j) (cy (j + 1)) ^ 2)) -/ positivity
  have j0 {i j} (a : i<Fcx.n) (c : j<Fcy.n) : 0 ≤ cJl i j/th b := div_nonneg (H.gc.cel a c).pos.2.1 t0.le
  let tr (m) := q*(p*ctr b 0 0 m+(1-p)*ctr b 1 0 m)+(1-q)*(p*ctr b 0 1 m+(1-p)*ctr b 1 1 m)
  let W (y) := vv y+(scr b σ y+0.01+(Be x y-oo y)/th b)
  have lW : LI W := liadd li_vv (lic (by fun_prop))
  have L := C.low (hw:=chw) (Cc:=cCc) (τ:=tau b) (tr:=tr) (V:=fun i j => AC (cbase b i j) (cJl i j/th b) (ctg b (i/4) (j/4)) 0 (rho x) |x 2| (cpl i j) (cph i j) (czl i j) (czh i j)) (δ:=fun i j => cJl i j/th b*(ctg b (i/4) (j/4)^3*rho x*cpl i j)) (fun m hm => by
    --> m : ℕ;  hm : m < 3
    --> ⊢ C.Se chw m (fun i j => Fcx.L + ↑m ^ 2 * cCc i j + (AC (cbase b i j) (cJl i j / th b) (ctg b (i / 4) (j / 4)) 0 (rho x) |x.ofLp 2| (cpl i j) (cph i j) (czl i j) (czh i j) + cJl i j / th b * (ctg b (i / 4) (j / 4) ^ 3 * rho x * cpl i j) * kap (tau b i j) m)) (tr m)
    have c (u) (hu : u<2) (v) (hv : v<2) : C.Se chw m (cV b u v m) (ctr b u v m) := by
      have k := H.c b hb u hu v hv m hm
      --> k : (∀ i < cxN, ∀ j < cyN, 0 < cV b u v m i j) ∧ Sec.ok cK (cnY b u v m) cD (cS b u v m) (cYY b u v m)
      have := C.se_of chw (cV b u v m) (cYY b u v m) m (cnY b u v m) (fun e => e ▸ (K u hu v hv).2) k.1 (by rw [gramc]; /-> ⊢ Sec.ok (Fcx.K * Fcy.K) (cnY b u v m) (Db Fcx Fcy) (fun a c => gr2 Fcx Fcy cxn cyn rc cxe cye (fun i j => 1 / cV b u v m i j) (min (a % Fcy.K) (c % Fcy.K)) (max (a % Fcy.K) (c % Fcy.K)) (min (a / Fcy.K) (c / Fcy.K)) (max (a / Fcy.K) (c / Fcy.K))) (cYY b u v m) -/ exact k.2)
      --> this : C.Se chw m (cV b u v m) (∑ l ∈ rg (cnY b u v m), ∑ a ∈ rg (Fcx.K * Fcy.K), ∑ c ∈ rg (Fcx.K * Fcy.K), cYY b u v m l a * gram Fcx Fcy chw a c * cYY b u v m l c)
      rw [gramc] at this; /-> this : C.Se chw m (cV b u v m) (∑ l ∈ rg (cnY b u v m), ∑ a ∈ rg (Fcx.K * Fcy.K), ∑ c ∈ rg (Fcx.K * Fcy.K), cYY b u v m l a * (fun a c => gr2 Fcx Fcy cxn cyn rc cxe cye chw (min (a % Fcy.K) (c % Fcy.K)) (max (a % Fcy.K) (c % Fcy.K)) (min (a / Fcy.K) (c / Fcy.K)) (max (a / Fcy.K) (c / Fcy.K))) a c * cYY b u v m l c) -/ exact this
    let Z (p z : ℝ) : Ce := fun i j => cxL+(m:ℝ)^2*cCc i j+AC (cbase b i j) (cJl i j/th b) (ctg b (i/4) (j/4)) (kap (tau b i j) m) p z (cpl i j) (cph i j) (czl i j) (czh i j)
    have d (v) (hv : v<2) := (c 0 (by simp) v hv).mix (D:=Z (rho x) (box b (2+v))) (c 1 (by simp) v hv) p0 p1 (fun i a j k => by rw [pe]; exact AC1 p0 p1 (j0 a k) (g0 _ _) _) le_rfl
    --> d : ∀ v < 2, C.Se chw m (Z (rho x) (box b (2 + v))) (p * ctr b 0 v m + (1 - p) * ctr b 1 v m)
    have e := (d 0 (by simp)).mix (D:=Z (rho x) |x 2|) (d 1 (by simp)) q0 q1 (fun i a j k => by rw [qe]; exact AC2 q0 q1 (j0 a k) (g0 _ _) _) le_rfl
    --> e : C.Se chw m (Z (rho x) |x.ofLp 2|) (q * (p * ctr b 0 0 m + (1 - p) * ctr b 1 0 m) + (1 - q) * (p * ctr b 0 1 m + (1 - p) * ctr b 1 1 m))
    convert e using 1; funext i j; simp only [Z,AC,Fcx]; /-> i j : ℕ  ⊢ (long) -/ ring)
    (fun i a j c => ⟨(H.gc.cel a c).pos.1,mul_nonneg (j0 a c) (mul_nonneg (mul_nonneg (pow_nonneg (g0 _ _) _) r0) (l0 _ _)),by unfold tau; positivity,(div_lt_one (by norm_num)).2 (by exact_mod_cast Nat.mod_lt _ (by simp))⟩)
    hσ θ (contDiff_const (c:=1)) lW (fun y h => by
      --> y : Space;  h : 1270 ≤ ‖y‖  ⊢ 0 ≤ W y
      have : 0 ≤ Be x y/th b := by unfold Be; /-> ⊢ 0 ≤ 1 / max ‖x - y‖ 1e-2 / th b -/ positivity
      simp only [W,oo_out h,sub_zero]; linarith only [this,vv_out h,scr_lo B σ y]) fun i a j c ξ η y P => by
      --> i : ℕ;  a : i < Fcx.n;  j : ℕ;  c : j < Fcy.n;  ξ η : ℝ;  y : Space
      --> P : Pt (Fcx.x i) (Fcx.x (i + 1)) (Fcy.x j) (Fcy.x (j + 1)) σ ξ η y
      --> ⊢ cCc i j * rho y ^ 2 ≤ JJ ξ η / 2 ∧ (i ≠ 0 → 1 ^ 2 / JJ ξ η ≤ chw i j) ∧ ∀ (c : (fun x => ℝ) 0), -1 ≤ c → y.ofLp 0 * cos θ + y.ofLp 1 * sin θ = rho y * c → AC (cbase b i j) (cJl i j / th b) (ctg b (i / 4) (j / 4)) 0 (rho x) |x.ofLp 2| (cpl i j) (cph i j) (czl i j) (czh i j) + cJl i j / th b * (ctg b (i / 4) (j / 4) ^ 3 * rho x * cpl i j) * (1 + c) ≤ JJ ξ η * W y
      have h := (H.gc.cel a c).a
      --> h : 1 ≤ Fcx.x i
      refine ⟨P.cc h,fun k => by rw [one_pow,chw,if_neg k]; exact one_div_le_one_div_of_le (H.gc.jl a c k) (P.j h).1,fun k k1 k2 => ?_⟩
      --> k : (fun x => ℝ) 0;  k1 : -1 ≤ k;  k2 : y.ofLp 0 * cos θ + y.ofLp 1 * sin θ = rho y * k
      --> ⊢ … + … * (1 + k) ≤ JJ ξ η * W y
      have o : oo y ≤ coh i j := om_mono (norm_nonneg _) (mul_nonneg (mul_nonneg (by norm_num) (zero_le_one.trans h)) (le_max_left _ _)) (P.n h).2 (P.n h).1 (P.w h).1
      have b1 : cbase b i j ≤ (scr b σ y+0.01-oo y/th b)*JJ ξ η-30.576*ξ := sub_le_sub (ml_le (sub_le_sub (add_le_add (P.sc B _) le_rfl) (div_le_div_of_nonneg_right o t0.le)) P.j0.le (P.j h)) (mul_le_mul_of_nonneg_left P.x.2 (by norm_num))
      have z : (|x 2|-σ*y 2)^2 ≤ max ((|x 2|-czl i j)^2) ((|x 2|-czh i j)^2) := le_max_iff.2 (qmax P.zz _)
      have e : ‖x-y‖^2=rho x^2+rho y^2-2*rho x*(rho y*k)+(|x 2|-σ*y 2)^2 := by
        rw [←k2,rho_sq,rho_sq,se,nsq]; simp only [Fin.sum_univ_three,PiLp.sub_apply,x0,x1]; /-> ⊢ (rho x * cos θ - y.ofLp 0) ^ 2 + (rho x * sin θ - y.ofLp 1) ^ 2 + (x.ofLp 2 - y.ofLp 2) ^ 2 = (rho x * cos θ) ^ 2 + (rho x * sin θ) ^ 2 + (y.ofLp 0 ^ 2 + y.ofLp 1 ^ 2) - 2 * rho x * (y.ofLp 0 * cos θ + y.ofLp 1 * sin θ) + (σ * x.ofLp 2 - σ * y.ofLp 2) ^ 2 -/ rcases hσ with h|h <;> rw [h] <;> ring
      have r : cpl i j ≤ rho y ∧ rho y ≤ cph i j := P.p h
      have d : ‖x-y‖^2 ≤ (rho x+cph i j)^2+max ((|x 2|-czl i j)^2) ((|x 2|-czh i j)^2)-2*rho x*cpl i j*(1+k) := by
        linarith only [e,z,pow_le_pow_left₀ (add_nonneg r0 ((l0 i j).trans r.1)) (add_le_add le_rfl r.2) 2,mul_nonneg (mul_nonneg r0 (sub_nonneg.2 r.1)) (sub_nonneg.2 k1)]
      have b2 := mul_le_mul_of_nonneg_left (add_le_add (Be_ge x y (g0 (i/4) (j/4)) (min_le_left _ _)) (mul_le_mul_of_nonneg_left d (div_nonneg (pow_nonneg (g0 (i/4) (j/4)) 3) zero_le_two))) (j0 a c)
      --> b2 : cJl i j / th b * (1.5 * ctg b (i / 4) (j / 4) - ctg b (i / 4) (j / 4) ^ 3 * ‖x - y‖ ^ 2 / 2 + ctg b (i / 4) (j / 4) ^ 3 / 2 * ‖x - y‖ ^ 2) ≤ cJl i j / th b * (Be x y + ctg b (i / 4) (j / 4) ^ 3 / 2 * ((rho x + cph i j) ^ 2 + max ((|x.ofLp 2| - czl i j) ^ 2) ((|x.ofLp 2| - czh i j) ^ 2) - 2 * rho x * cpl i j * (1 + k)))
      have b3 : cJl i j*(Be x y/th b) ≤ _ := mul_le_mul_of_nonneg_right (P.j h).1 (by unfold Be; positivity)
      --> b3 : cJl i j * (Be x y / th b) ≤ JJ ξ η * (Be x y / th b)
      simp only [W,AC]; /-> ⊢ cbase b i j + cJl i j / th b * (1.5 * ctg b (i / 4) (j / 4) + ctg b (i / 4) (j / 4) ^ 3 * (rho x * cpl i j * 0 - ((rho x + cph i j) ^ 2 + max ((|x.ofLp 2| - czl i j) ^ 2) ((|x.ofLp 2| - czh i j) ^ 2)) / 2)) + … ≤ JJ ξ η * (vv y + (scr b σ y + 1e-2 + (Be x y - oo y) / th b)) -/ linear_combination b1+b2+b3-P.v
  --> L : Low (fun u => ∫ (y : Space), (∑ k, pd (fun y => 1 * u y) k y ^ 2) / 2 + W y * (1 * u y) ^ 2) (tr 0 + 2 * tr 1)
  simp only [one_mul] at L
  --> L : Low (fun u => ∫ (y : Space), (∑ x, pd (fun y => u y) x y ^ 2) / 2 + W y * u y ^ 2) (tr 0 + 2 * tr 1)
  refine lift0 S A hs L lW (liadd li_Cl (lic (by fun_prop))) fun z k => ?_
  --> z : Cf (n + 1);  k : Function.Injective z  ⊢ ∑ i, W (z i) + 2 * (tr 0 + 2 * tr 1) ≤ …
  have u : UU b (rho x) |x 2|/th b ≤ -0.09-2*(tr 0+2*tr 1)-CB b-EU := by
    have c (v) (h : v<2) := add_le_add (mul_le_mul_of_nonneg_left (K 0 (by simp) v h).1 p0) (mul_le_mul_of_nonneg_left (K 1 (by simp) v h).1 p1)
    --> c : ∀ v < 2, p * UU b (box b 0) (box b (2 + v)) + (1 - p) * UU b (box b 1) (box b (2 + v)) ≤ p * (th b * (-9e-2 - 2 * (ctr b 0 v 0 + 2 * ctr b 0 v 1) - CB b - EU)) + (1 - p) * (th b * (-9e-2 - 2 * (ctr b 1 v 0 + 2 * ctr b 1 v 1) - CB b - EU))
    have d := add_le_add (mul_le_mul_of_nonneg_left (c 0 (by simp)) q0) (mul_le_mul_of_nonneg_left (c 1 (by simp)) q1)
    rw [div_le_iff₀ t0,pe,qe]; simp only [UU,tr,Nat.reduceAdd] at d ⊢; /-> ⊢ uc b 0 + uc b 1 * (p * box b 0 + (1 - p) * box b 1) + uc b 2 * (q * box b 2 + (1 - q) * box b 3) ≤ (-9e-2 - 2 * (q * (p * ctr b 0 0 0 + (1 - p) * ctr b 1 0 0) + (1 - q) * (p * ctr b 0 1 0 + (1 - p) * ctr b 1 1 0) + 2 * (q * (p * ctr b 0 0 1 + (1 - p) * ctr b 1 0 1) + (1 - q) * (p * ctr b 0 1 1 + (1 - p) * ctr b 1 1 1))) - CB b - EU) * th b -/ linarith only [d]
  simp only [W,Finset.sum_add_distrib,←Finset.sum_div,Finset.sum_const,Finset.card_fin,nsmul_eq_mul]; rw [sub_div]; push_cast
  --> ⊢ ∑ x, vv (z x) + (∑ x, scr b σ (z x) + (↑n + 1) * 1e-2 + (∑ i, (Be x (z i) - oo (z i))) / th b) + 2 * (tr 0 + 2 * tr 1) ≤ Cl z + ((∑ i, (Be x (z i) - oo (z i))) / th b - UU b (rho x) |x.ofLp 2| / th b + 1e-2 * (↑n + 1) - 9e-2 - EU)
  linarith only [u,scr_ons B hσ _ z k]
open Classical in
def UF : ℕ → Space → ℝ
  | 0,_ => -20
  | b+1,y => max (UF b y) (if InB b y then min 10 (UU b (rho y) |y 2|) else -20)
lemma UF_bd (n y) : -20 ≤ UF n y ∧ UF n y ≤ 20 := by
  induction n with
  --> ⊢ -20 ≤ UF 0 y ∧ UF 0 y ≤ 20
  | zero => norm_num [UF]
  --> ih : -20 ≤ UF n y ∧ UF n y ≤ 20  ⊢ -20 ≤ UF (n + 1) y ∧ UF (n + 1) y ≤ 20
  | succ n ih => exact ⟨le_max_of_le_left ih.1,max_le ih.2 (by split_ifs <;> norm_num)⟩
lemma UF_li (n) : LI (UF n) := by
  have : Measurable (UF n) := by
    induction n with
    --> ⊢ Measurable (UF 0)
    | zero => exact measurable_const
    | succ n ih =>
      --> ih : Measurable (UF n)  ⊢ Measurable (UF (n + 1))
      have : Measurable rho := by unfold rho; /-> ⊢ Measurable fun y => √(y.ofLp 0 ^ 2 + y.ofLp 1 ^ 2) -/ fun_prop
      refine ih.max (Measurable.ite ?_ (by unfold UU; fun_prop) measurable_const)
      --> ⊢ MeasurableSet {a | InB n a}
      have z : Measurable fun y : Space => |y 2| := by fun_prop
      exact (this measurableSet_Ici).inter ((this measurableSet_Iic).inter (z measurableSet_Icc))
  exact (memLp_top_of_bound this.aestronglyMeasurable 20 (.of_forall fun y => abs_le.2 (UF_bd n y))).locallyIntegrable le_top
lemma Pt.u {xl xh yl yh σ ξ η y} (P : Pt xl xh yl yh σ ξ η y) (h : 1 ≤ xl) (b) : Ul b xl xh yl yh ≤ UF nB y := by
  unfold Ul; split_ifs with k; swap; /-> k : ¬(b < nB ∧ box b 0 ≤ pl xl xh yl yh ∧ ph xl xh yl yh ≤ box b 1 ∧ box b 2 ≤ wl xl xh yl yh ∧ wh xl xh yl yh ≤ box b 3)  ⊢ -20 ≤ UF nB y -/ exact (UF_bd _ _).1
  --> k : b < nB ∧ box b 0 ≤ pl xl xh yl yh ∧ ph xl xh yl yh ≤ box b 1 ∧ box b 2 ≤ wl xl xh yl yh ∧ wh xl xh yl yh ≤ box b 3
  --> ⊢ min 10 (uc b 0 + ml (uc b 1) (pl xl xh yl yh) (ph xl xh yl yh) + ml (uc b 2) (wl xl xh yl yh) (wh xl xh yl yh)) ≤ UF nB y
  obtain ⟨a,c,d,e,f⟩ := k
  --> a : b < nB;  c : box b 0 ≤ pl xl xh yl yh;  d : ph xl xh yl yh ≤ box b 1
  --> e : box b 2 ≤ wl xl xh yl yh;  f : wh xl xh yl yh ≤ box b 3
  refine le_trans (b:=UF (b+1) y) (le_max_of_le_right ?_) (monotone_nat_of_le_succ (f:=(UF · y)) (fun n => le_max_left _ _) a)
  --> ⊢ … ≤ if InB b y then min 10 (UU b (rho y) |y.ofLp 2|) else -20
  rw [if_pos ⟨c.trans (P.p h).1,(P.p h).2.trans d,e.trans (P.w h).1,(P.w h).2.trans f⟩]
  --> ⊢ … ≤ min 10 (UU b (rho y) |y.ofLp 2|)
  exact min_le_min le_rfl (add_le_add_three le_rfl (ml_le le_rfl (sqrt_nonneg _) (P.p h)) (ml_le le_rfl (abs_nonneg _) (P.w h)))
lemma Fa.gs (H : Fa) : GS sp E0 := by
  have t := (H.u 0 H.z.1).1
  --> t : 0 < th 0
  have I : InB 0 0 := by simpa [InB,rho] using H.z.2
  have : BddBelow (mol.energy '' {ψ | mol.IsState ψ}) := by
    let E := -((1000-UU 0 (rho 0) |(0:Space) 2|)/th 0+0.01-EU)
    refine ⟨E+nuclearRepulsion nuclei,?_⟩; rintro _ ⟨ψ,h,rfl⟩
    --> ψ : (Fin 10 → Space) → ℝ;  h : ψ ∈ {ψ | mol.IsState ψ}  ⊢ E + nuclearRepulsion nuclei ≤ mol.energy ψ
    obtain ⟨S,A,-⟩ := (st_iff _).1 h
    --> S : Sm ψ;  A : Anti sp ψ
    have := (H.cond H.z.1 I S A sp2).trans ((S.ie (liadd li_Cl (lic (by fun_prop)))).hi.le (S.q E) fun z => add_le_add le_rfl (mul_le_mul_of_nonneg_right (by
      --> z : Cf 10
      --> ⊢ (fun x => Cl x + ((∑ j, (Be 0 (x j) - oo (x j)) - UU 0 (rho 0) |WithLp.ofLp 0 2|) / th 0 + 1e-2 * (↑9 + 1) - 9e-2 - EU)) z ≤ (fun x => Cl x - E) z
      have : ∑ j, (Be 0 (z j)-oo (z j)) ≤ 1000 := (Finset.sum_le_sum (g:=fun _ => 1/0.01-0) fun j _ => sub_le_sub (one_div_le_one_div_of_le (by norm_num) (le_max_right _ _)) (om_nn ..)).trans (by norm_num)
      have := div_le_div_of_nonneg_right this t.le
      --> this : (∑ j, (Be 0 (z j) - oo (z j))) / th 0 ≤ 1000 / th 0
      simp only [E,sub_div]; push_cast; linarith only [this]) (sq_nonneg _)))
    --> this : 0 ≤ QQ E ψ
    rw [en_eq h] at this; /-> this : 0 ≤ mol.energy ψ - nuclearRepulsion nuclei - E -/ linarith
  exact gs_of fun ψ h => by rw [en_eq h,E0,Particles.groundEnergy]; /-> ψ : (Fin 10 → Space) → ℝ;  h : mol.IsState ψ  ⊢ 0 ≤ mol.energy ψ - nuclearRepulsion nuclei - (sInf (mol.energy '' {ψ | mol.IsState ψ}) - nuclearRepulsion nuclei) -/ linarith [csInf_le this ⟨ψ,h,rfl⟩]
lemma Fa.cnd (H : Fa) (y) : Cnd oo y (UF nB y) := by
  intro s hs G Φ S A
  --> s : Fin 9 → ℕ;  hs : ∀ (i : Fin 9), s i < 2;  G : GS s E0;  Φ : Cf 9 → ℝ;  S : Sm Φ;  A : Anti s Φ
  --> ⊢ 0 ≤ ∫ (z : Cf 9), en (fun z => Cl z - E0 + (∑ j, (Be y (z j) - oo (z j)) - UF nB y)) Φ z
  have I (U : ℝ) := (S.ie (liadd (lisub li_Cl E0) (lic (f:=fun z : Cf 9 => ∑ j, (Be y (z j)-oo (z j))-U) (by fun_prop)))).hi
  --> I : ∀ (U : ℝ), HI volume (en (fun x => Cl x - E0 + (∑ j, (Be y (x j) - oo (x j)) - U)) Φ) (∫ (x : Cf 9), en (fun x => Cl x - E0 + (∑ j, (Be y (x j) - oo (x j)) - U)) Φ x)
  have Z := (G Φ S A).trans ((S.q E0).le (I (-20)) fun z => add_le_add le_rfl (mul_le_mul_of_nonneg_right (le_add_of_nonneg_right (sub_nonneg.2 (le_trans (by norm_num) (Finset.sum_le_sum (f:=fun _ => 0-2) fun j _ => sub_le_sub (by unfold Be; positivity) (oo_le _))))) (sq_nonneg _)))
  --> Z : 0 ≤ ∫ (x : Cf 9), en (fun x => Cl x - E0 + (∑ j, (Be y (x j) - oo (x j)) - -20)) Φ x
  suffices ∀ n ≤ nB, 0 ≤ ∫ z, en (fun z => Cl z-E0+(∑ j, (Be y (z j)-oo (z j))-UF n y)) Φ z from this _ le_rfl
  --> ⊢ ∀ n ≤ nB, 0 ≤ ∫ (z : Cf 9), en (fun z => Cl z - E0 + (∑ j, (Be y (z j) - oo (z j)) - UF n y)) Φ z
  intro n h; induction n with
  --> h : 0 ≤ nB  ⊢ 0 ≤ ∫ (z : Cf 9), en (fun z => Cl z - E0 + (∑ j, (Be y (z j) - oo (z j)) - UF 0 y)) Φ z
  | zero => exact Z
  | succ b ih =>
    --> b : ℕ
    --> ih : b ≤ nB → 0 ≤ ∫ (z : Cf 9), en (fun z => Cl z - E0 + (∑ j, (Be y (z j) - oo (z j)) - UF b y)) Φ z
    --> h : b + 1 ≤ nB
    --> ⊢ 0 ≤ ∫ (z : Cf 9), en (fun z => Cl z - E0 + (∑ j, (Be y (z j) - oo (z j)) - UF (b + 1) y)) Φ z
    rw [UF,max_def]; split_ifs with k; rotate_left; exact ih (by omega); exact Z; /-> k : ¬InB b y;  h✝ : ¬UF b y ≤ -20  ⊢ 0 ≤ ∫ (z : Cf 9), en (fun z => Cl z - E0 + (∑ j, (Be y (z j) - oo (z j)) - UF b y)) Φ z -/ exact ih (by omega)
    --> k : InB b y;  h✝ : UF b y ≤ min 10 (UU b (rho y) |y.ofLp 2|)
    --> ⊢ 0 ≤ ∫ (z : Cf 9), en (fun z => Cl z - E0 + (∑ j, (Be y (z j) - oo (z j)) - min 10 (UU b (rho y) |y.ofLp 2|))) Φ z
    obtain ⟨t0,t1,-⟩ := H.u b h
    --> t0 : 0 < th b;  t1 : th b < 1
    refine (add_nonneg (mul_nonneg t0.le (H.cond h k S A hs)) (mul_nonneg (sub_pos.2 t1).le (G Φ S A))).trans ((((S.ie (liadd li_Cl (lic (by fun_prop)))).hi.mul _).add ((S.q E0).mul _)).le (I _) fun z => ?_)
    --> z : Cf 9
    --> ⊢ th b * en (fun x => Cl x + ((∑ j, (Be y (x j) - oo (x j)) - UU b (rho y) |y.ofLp 2|) / th b + 1e-2 * (↑8 + 1) - 9e-2 - EU)) Φ z + (1 - th b) * en (fun x => Cl x - E0) Φ z ≤ en (fun x => Cl x - E0 + (∑ j, (Be y (x j) - oo (x j)) - min 10 (UU b (rho y) |y.ofLp 2|))) Φ z
    refine (le_add_of_nonneg_right (mul_nonneg (sq_nonneg (Φ z)) (add_nonneg (mul_nonneg t0.le (sub_nonneg.2 (H.t _ H.gs))) (sub_nonneg.2 (min_le_right 10 (UU b (rho y) |y 2|)))))).trans_eq ?_
    --> ⊢ … + Φ z ^ 2 * (th b * (EU - E0) + (UU b (rho y) |y.ofLp 2| - min 10 (UU b (rho y) |y.ofLp 2|))) = …
    simp only [en]; push_cast; field_simp; /-> ⊢ th b * ∑ i, kin Φ i z + (th b * Cl z + (∑ j, (Be y (z j) - oo (z j)) - UU b (rho y) |y.ofLp 2| + th b * 1e-2 * (8 + 1) - th b * 9e-2 - th b * EU)) * Φ z ^ 2 + (1 - th b) * (∑ i, kin Φ i z + Φ z ^ 2 * (Cl z - E0)) + … = ∑ i, kin Φ i z + Φ z ^ 2 * (Cl z - E0 + (∑ j, (Be y (z j) - oo (z j)) - min 10 (UU b (rho y) |y.ofLp 2|))) -/ ring
lemma mm_c {a : ℝ} (h : 0<a) : Continuous fun y => mm (qq a y) y := continuous_const.min ((F_sm h).continuous.mul oo_c).sqrt
lemma li_main {a : ℝ} (h : 0<a) {f : Space → ℝ} (c : Continuous f) : LI fun y => (1+Fq (qq a y))*vv y+Fq (qq a y)*UF nB y+f y :=
  liadd (liadd (licmul li_vv (continuous_const.add (F_sm h).continuous)) (licmul (UF_li _) (F_sm h).continuous)) (lic c)
lemma sg_c {a : ℝ} (h : 0<a) : Continuous fun y => scr nB 1 y+(2*tt*mm (qq a y) y-mm (qq a y) y^2) := (scr_c _ _).add ((continuous_const.mul (mm_c h)).sub ((mm_c h).pow 2))
lemma WM_li {a : ℝ} (h : 0<a) : LI fun y => WM (qq a y) (scr nB 1 y) (UF nB y) y := by
  have := (qq_sm h).continuous
  --> this : Continuous (qq a)
  exact licmul (li_main h (((sg_c h).sub continuous_const).add (by unfold W0 PP EE; fun_prop (disch:=exact fun y => (qq_p h y).ne')))) (continuous_const.div ((g_sm h).continuous.pow 2) fun y => by unfold EE; /-> y : Space  ⊢ (1 + rexp (pv cG (qq a y))) ^ 2 ≠ 0 -/ positivity)
lemma Fa.low (H : Fa) {a : ℝ} (h : 0<a) (k : a<0.000001) : Low (fun u => ∫ y, (∑ k, pd (fun y => (1+EE (qq a y))*u y) k y^2)/2+WM (qq a y) (scr nB 1 y) (UF nB y) y*((1+EE (qq a y))*u y)^2) (mtr 0+2*mtr 1) := by
  obtain ⟨C⟩ := H.gm.ex
  --> C : Cx Fmx Fmy
  have B := H.b nB (by omega)
  --> B : BG nB
  refine C.low (hw:=mhw) (Cc:=mCc) (V:=mbase) (δ:=fun _ _ => 0) (τ:=fun _ _ => 0) (tr:=mtr) (fun m hm => ?_) (fun i a j c => ⟨(H.gm.cel a c).pos.1,by simp⟩) (.inl rfl) 0 (g_sm h) (WM_li h) (fun y e => WM_out (by linarith [qq_ge a y]) e (scr_lo B _ _) (UF_bd _ _).1 H.mu1 H.t0) fun i b j c ξ η y P => ?_
  --> m : ℕ;  hm : m < 3
  --> ⊢ C.Se mhw m (fun i j => Fmx.L + ↑m ^ 2 * mCc i j + (mbase i j + 0 * kap 0 m)) (mtr m)
  · have := C.se_of mhw (mV m) (mYY m) m (mnY m) (fun e => e ▸ H.y) (H.m m hm).1 (by rw [gramm]; /-> ⊢ Sec.ok (Fmx.K * Fmy.K) (mnY m) (Db Fmx Fmy) (fun a c => gr2 Fmx Fmy mxn myn rm mxe mye (fun i j => 1 / mV m i j) (min (a % Fmy.K) (c % Fmy.K)) (max (a % Fmy.K) (c % Fmy.K)) (min (a / Fmy.K) (c / Fmy.K)) (max (a / Fmy.K) (c / Fmy.K))) (mYY m) -/ exact (H.m m hm).2)
    --> this : C.Se mhw m (mV m) (∑ l ∈ rg (mnY m), ∑ a ∈ rg (Fmx.K * Fmy.K), ∑ c ∈ rg (Fmx.K * Fmy.K), mYY m l a * gram Fmx Fmy mhw a c * mYY m l c)
    rw [gramm] at this; simp only [zero_mul,add_zero]; /-> this : C.Se mhw m (mV m) (∑ l ∈ rg (mnY m), ∑ a ∈ rg (Fmx.K * Fmy.K), ∑ c ∈ rg (Fmx.K * Fmy.K), mYY m l a * (fun a c => gr2 Fmx Fmy mxn myn rm mxe mye mhw (min (a % Fmy.K) (c % Fmy.K)) (max (a % Fmy.K) (c % Fmy.K)) (min (a / Fmy.K) (c / Fmy.K)) (max (a / Fmy.K) (c / Fmy.K))) a c * mYY m l c)  ⊢ C.Se mhw m (fun i j => Fmx.L + ↑m ^ 2 * mCc i j + mbase i j) (mtr m) -/ exact this
  --> i : ℕ;  b : i < Fmx.n;  j : ℕ;  c : j < Fmy.n;  ξ η : ℝ;  y : Space
  --> P : Pt (Fmx.x i) (Fmx.x (i + 1)) (Fmy.x j) (Fmy.x (j + 1)) 1 ξ η y
  --> ⊢ mCc i j * rho y ^ 2 ≤ JJ ξ η / 2 ∧ (i ≠ 0 → (1 + EE (qq a y)) ^ 2 / JJ ξ η ≤ mhw i j) ∧ ∀ (c : (fun x => ℝ) 0), -1 ≤ c → y.ofLp 0 * cos 0 + y.ofLp 1 * sin 0 = rho y * c → mbase i j + 0 * (1 + c) ≤ JJ ξ η * …
  have x := (H.gm.cel b c).a
  --> x : 1 ≤ Fmx.x i
  have q : qq a y ≤ ‖y‖+0.000001 := sqrt_le_iff.2 ⟨by positivity,by nlinarith only [h,k,norm_nonneg y]⟩
  refine ⟨P.cc x,fun n => ?_,fun _ _ _ => ?_⟩
  --> n : i ≠ 0  ⊢ (1 + EE (qq a y)) ^ 2 / JJ ξ η ≤ mhw i j
  · rw [mhw,if_neg n]
    --> ⊢ (1 + EE (qq a y)) ^ 2 / JJ ξ η ≤ (1 + rexp (-∑ k ∈ Finset.range 9, ml (-cG k) (rl (mx i) (mx (i + 1)) (my j) (my (j + 1)) ^ k) ((rh (mx i) (mx (i + 1)) (my j) (my (j + 1)) + 1e-6) ^ k))) ^ 2 / Jl (mx i) (mx (i + 1)) (my j) (my (j + 1))
    exact div_le_div₀ (sq_nonneg _) (pow_le_pow_left₀ (by positivity) (add_le_add le_rfl (exp_le_exp.2 (pv_bd cG (by unfold rl; positivity) ⟨(P.n x).1.trans (qq_ge a y),q.trans (add_le_add (P.n x).2 le_rfl)⟩).2)) 2) (H.gm.jl b c n) (P.j x).1
  --> x✝² : (fun x => ℝ) 0;  x✝¹ : -1 ≤ x✝²;  x✝ : y.ofLp 0 * cos 0 + y.ofLp 1 * sin 0 = rho y * x✝²
  --> ⊢ mbase i j + 0 * (1 + x✝²) ≤ JJ ξ η * WM (qq a y) (scr nB 1 y) (UF nB y) y
  · rw [zero_mul,add_zero]
    --> ⊢ mbase i j ≤ JJ ξ η * WM (qq a y) (scr nB 1 y) (UF nB y) y
    have : -100000 < mbase i j := by have := (H.m 0 (by simp)).1 i b j c; simp [mV] at this; /-> this : 0 < mxL + mbase i j -/ linarith only [this,H.l]
    exact P.am x (qq_p h y) (qq_ge a y) q (P.sc B _) (P.u x _) this
lemma Fa.fin (H : Fa) {B : ℝ} (B0 : 0<B) (f : EU+CB nB+tt^2-10*mu+2*(mtr 0+2*mtr 1)<B*(π*exp (cA 0))) : Claim 0 ∧ ¬Claim B := by
  obtain ⟨N,hN⟩ : ∃ N, N=EU+CB nB+tt^2-10*mu+2*(mtr 0+2*mtr 1) := ⟨_,rfl⟩
  rw [←hN,←div_lt_iff₀' B0] at f
  --> f : N / B < π * rexp (cA 0)
  obtain ⟨κ,k1,k2⟩ := exists_between (max_lt f (by positivity : 0<π*exp (cA 0)))
  --> κ : ℝ;  k1 : max (N / B) 0 < κ;  k2 : κ < π * rexp (cA 0)
  rw [max_lt_iff,div_lt_iff₀ B0] at k1
  --> k1 : N < κ * B ∧ 0 < κ
  obtain ⟨e,e0,e1⟩ : ∃ e>0, N+13*e<κ*B := ⟨(κ*B-N)/20,by linarith [k1.1],by linarith [k1.1]⟩
  refine (finish (B:=(N+13*e)/κ) ?_).imp id fun h => not_le.2 (h.trans_lt ((div_lt_iff₀' k1.2).2 e1))
  --> ⊢ ∀ᶠ (a : ℝ) in 𝓝[>] 0, ∀ ε > 0, ∃ ψ, mol.IsState ψ ∧ mol.energy ψ ≤ mol.groundEnergy + ε ∧ mean (fun x => ∑ i, spike a ‖x i‖) ψ ≤ (N + 13 * e) / κ
  obtain ⟨M,m⟩ := spike_bd k2
  --> M : ℝ;  m : ∀ q > 0, (3 * κ / (4 * π) + 3 * (PP q * pv cY q)) * q⁻¹ ^ 5 + W0 q * q⁻¹ ^ 2 ≤ M
  have ev (f : ℝ → ℝ) (c) (h : f 0<c) (k : Continuous f) : ∀ᶠ a in 𝓝[>] (0:ℝ), f a<c := k.continuousWithinAt.eventually_lt_const h
  filter_upwards [self_mem_nhdsWithin,ev (·) 0.000001 (by norm_num) continuous_id,ev (·^2*M) e (by simpa) (by fun_prop)] with a (h : 0<a) a1 a2 ε ε0
  --> a : ℝ;  h : 0 < a;  a1 : a < 1e-6;  a2 : a ^ 2 * M < e;  ε : ℝ;  ε0 : ε > 0
  have cw : Continuous fun y : Space => spike a ‖y‖ := continuous_const.div (by fun_prop) fun y => by positivity
  have L := (H.low h a1).mono fun u S => radial h S (li_main h (f:=fun y => scr nB 1 y+(2*tt*mm (qq a y) y-mm (qq a y) y^2)+(e-mu)-κ*spike a ‖y‖) (((sg_c h).add continuous_const).sub (continuous_const.mul cw))) (WM_li h) fun y => by
    --> u : Space → ℝ;  S : Sm u;  y : Space
    --> ⊢ WM (qq a y) (scr nB 1 y) (UF nB y) y * (1 + EE (qq a y)) ^ 2 ≤ (1 + Fq (qq a y)) * vv y + Fq (qq a y) * UF nB y + (scr nB 1 y + (2 * tt * mm (qq a y) y - mm (qq a y) y ^ 2) + (e - mu) - κ * spike a ‖y‖) + W0 (qq a y) - a ^ 2 * (3 * (PP (qq a y) * pv cY (qq a y)) * (qq a y)⁻¹ ^ 5 + W0 (qq a y) * (qq a y)⁻¹ ^ 2)
    rw [WM,mul_right_comm,one_div_mul_cancel (by unfold EE; positivity),show spike a ‖y‖=3*a^2/(4*π*qq a y^5) from rfl]
    --> ⊢ 1 * (… + (… - mu + W0 (qq a y))) ≤ (1 + Fq (qq a y)) * vv y + Fq (qq a y) * UF nB y + (scr nB 1 y + (2 * tt * mm (qq a y) y - mm (qq a y) y ^ 2) + (e - mu) - κ * (3 * a ^ 2 / (4 * π * qq a y ^ 5))) + W0 (qq a y) - …
    linear_combination mul_le_mul_of_nonneg_left (m _ (qq_p h y)) (sq_nonneg a)+a2.le
  --> L : Low (fun u => ∫ (y : Space), dens (fun y => Fq (qq a y)) (fun y => (1 + Fq (qq a y)) * vv y + Fq (qq a y) * UF nB y + (scr nB 1 y + (2 * tt * mm (qq a y) y - mm (qq a y) y ^ 2) + (e - mu) - κ * spike a ‖y‖)) y (u y) fun k => pd u k y) (mtr 0 + 2 * mtr 1)
  obtain ⟨K,k⟩ := F_bd h
  --> K : ℝ;  k : ∀ (y : Space), Fq (qq a y) ≤ K ∧ ∀ (k : Fin 3), pd (fun y => Fq (qq a y)) k y ^ 2 ≤ K
  obtain ⟨t,(t0 : 0<t),t1,t2⟩ := (eventually_mem_nhdsWithin.and ((ev (·*K) (1/20) (by simp) (by fun_prop)).and (ev (15*·*K) e (by simpa) (by fun_prop)))).exists
  --> t : ℝ;  t0 : 0 < t;  t1 : t * K < 1 / 20;  t2 : 15 * t * K < e
  obtain ⟨ψ,s,q⟩ : ∃ ψ, mol.IsState ψ ∧ QQ E0 ψ < min ε (min e (t*e)) := by
    by_contra! c
    --> c : ∀ (ψ : (Fin 10 → Space) → ℝ), mol.IsState ψ → min ε (min e (t * e)) ≤ QQ E0 ψ  ⊢ False
    have d : 0 < min ε (min e (t*e)) := by positivity
    obtain ⟨ψ,s⟩ : ∃ ψ, mol.IsState ψ := by by_contra! c; /-> c : ∀ (ψ : (Fin 10 → Space) → ℝ), ¬mol.IsState ψ  ⊢ False -/ linarith only [H.t (EU+1) (gs_of fun ψ h => (c ψ h).elim)]
    have : mol.groundEnergy+min ε (min e (t*e)) ≤ mol.groundEnergy := le_csInf ⟨_,ψ,s,rfl⟩ (by rintro _ ⟨ψ,s,rfl⟩; have := c ψ s; rw [en_eq s,E0] at this; /-> s✝ : mol.IsState ψ✝;  s : ψ ∈ {ψ | mol.IsState ψ};  this : min ε (min e (t * e)) ≤ mol.energy ψ - nuclearRepulsion nuclei - (mol.groundEnergy - nuclearRepulsion nuclei)  ⊢ mol.groundEnergy + min ε (min e (t * e)) ≤ mol.energy ψ -/ linarith only [this])
    linarith only [this,d]
  simp only [lt_min_iff] at q
  --> q : QQ E0 ψ < ε ∧ QQ E0 ψ < e ∧ QQ E0 ψ < t * e
  obtain ⟨S,A,n⟩ := (st_iff _).1 s
  --> S : Sm ψ;  A : Anti sp ψ;  n : ∫ (x : Fin 10 → Space), ψ x ^ 2 = 1
  obtain ⟨g,G,g1⟩ := near H.gs (F_sm h) k t0 t1 S A
  --> g : ℝ;  G : HI volume (fun x => ∑ i, QG (fun y => Fq (qq a y)) ψ i x) g
  --> g1 : t * g ≤ QQ E0 ψ + 15 * t ^ 2 * K * ∫ (x : Cf 10), ψ x ^ 2
  have g2 : g ≤ 2*e := by rw [n] at g1; /-> g1 : t * g ≤ QQ E0 ψ + 15 * t ^ 2 * K * 1 -/ exact le_of_mul_le_mul_left (by nlinarith only [g1,q.2.2,t0,t2]) t0
  have := core H.gs (F_sm h) oo_c (mm_c h) (scr_c nB 1) cw (UF_li nB) (scr_ons (H.b nB (by omega)) (.inl rfl)) H.cnd (fun y => ⟨Fq_nn (qq_p h y),om_nn ..,(pow_le_pow_left₀ (le_min H.t0.le (sqrt_nonneg _)) (min_le_right _ _) 2).trans_eq (sq_sqrt (mul_nonneg (Fq_nn (qq_p h y)) (om_nn ..)))⟩) L s G
  --> this : κ * mean (fun x => ∑ i, spike a ‖x i‖) ψ ≤ QQ E0 ψ + g + E0 + CB nB + tt ^ 2 + 10 * (e - mu) + 2 * (mtr 0 + 2 * mtr 1)
  exact ⟨ψ,s,by have := q.1; rw [en_eq s,E0] at this; linarith only [this],(le_div_iff₀' k1.2).2 (by linarith only [this,g2,q.2.1,hN,H.t _ H.gs])⟩
end
end
theorem main : Facts → Claim (0) ∧ ¬Claim (3.2398) :=
  fun h => (fa h).fin (by norm_num) (fa h).f
```
